# Holstein polaron: bounds proved in Lean

## Problem

I want a rigorous lower bound on the ground-state energy of the Holstein polaron, one electron on an infinite chain with an oscillator at every site. The Hamiltonian is H = −Σᵢ (c†ᵢ cᵢ₊₁ + c†ᵢ₊₁ cᵢ) + ω Σᵢ b†ᵢ bᵢ − g Σᵢ c†ᵢ cᵢ (bᵢ + b†ᵢ), with ω = 0.6 and g = 1 in units of the hopping. That is in the crossover between a large polaron and a small one, where neither the weak- nor the strong-coupling expansion is accurate. The bound must hold for any number of phonons, anywhere on the chain. The known value, from my own diagonalization in a large variational basis, is -2.67625588882.

## Result

The exact value is between -2.6762558888215069134287459193088769933738121400008825777117929 and -2.6762558888215069134287459193088769933738121400008825777105804. The bounds differ by 4.5e-58 of the size of the lower one. The known value quoted above is only approximate.

## The claim in Lean 4

```lean
import Mathlib

/-- The energy of one phonon. -/
noncomputable def frequency : ℝ := 0.6

/-- The coupling of the electron to the oscillator at its site. -/
noncomputable def coupling : ℝ := 1

/-- A basis state gives the electron's site and the number of phonons at each site. A wavefunction
is a finite combination of basis states. The Hamiltonian is real, so real amplitudes are enough. -/
abbrev Wavefunction := ℤ × (ℤ →₀ ℕ) →₀ ℝ

noncomputable def normSquared (ψ : Wavefunction) : ℝ :=
  ∑ s ∈ ψ.support, ψ s ^ 2

/-- The energy ⟨ψ, H ψ⟩. The factors of 2 count each hop, and each emission of a phonon, together
with its reverse. -/
noncomputable def energy (ψ : Wavefunction) : ℝ :=
  ∑ s ∈ ψ.support,
    let (x, n) := s
    ψ (x, n) * (-2 * ψ (x + 1, n) + frequency * (∑ y ∈ n.support, (n y : ℝ)) * ψ (x, n) -
      2 * coupling * √(n x + 1 : ℝ) * ψ (x, n + Finsupp.single x 1))

/-- Every state has energy at least `bound`. -/
def Claim (bound : ℝ) : Prop :=
  ∀ ψ, bound * normSquared ψ ≤ energy ψ
```

## Numerical facts

These assertions were checked in ball arithmetic. The proof assumes them, as the proposition `Facts` about exact real numbers, with their definitions in the namespace `Numerics`. A body of `...` stands for an array in the certificate.

```python
# Written by solver/main.py. See solver/README.md.
bits = 256
rounding = 255
omega = real(3) / 5
g = real(1) / 1
lowerBound = -2.6762558888215069134287459193088769933738121400008825777117929
upperBound = -2.6762558888215069134287459193088769933738121400008825777105804
cap = 15
top = 54
far = 0.136082763487
hole = 0
pin = hole
slack = 1e-12
highestFloor = 9.36692748834299 + 1e-14
def energyFloor(N: Nat) -> Real: ...

# ---------- Facts, part 1: local energies ----------
def hopData(R: Nat, L: Nat) -> Real: ...

def hopGuess(L: Nat, R: Nat) -> Real:
    return hopData(R, L) if R <= L else 1 / hopData(L, R)

def hopWeight(L: Nat, R: Nat) -> Real:
    return 1 if cap <= min(L, R) or top <= L + R else max(hopGuess(L, R), 1e-30)

g2 = g ** 2

# The best weights for emission, by a continued fraction that starts at "top" phonons. Entry j has top - j phonons.
@table(cap, top + 1, top + 1)
def emitTable(R: Nat, L: Nat, j: Nat) -> Real:
    n = top + 1 - (L + R + j)
    return (far if j == 0 else 0 if n == 0 or L < R else 1e-30 if L + R == 0 and n == hole + 1 else 1e30 if L + R == 0 and n == hole else
            (omega * (L + n + R) - energyFloor(L + n + R) - 1e-13 - hopWeight(L + n, R) - hopWeight(n + R, L) - g2 / emitTable(R, L, j - 1)) / n)

def emitGuess(L: Nat, n: Nat, R: Nat) -> Real:
    return emitTable(min(L, R), max(L, R), top - (L + n + R))

def emitWeight(L: Nat, n: Nat, R: Nat) -> Real:
    return omega if cap <= min(L, R) else far if top <= L + n + R else max(emitGuess(L, n, R), 1e-30)

def localEnergy(L: Nat, n: Nat, R: Nat) -> Real:
    return omega * (L + n + R) - (hopWeight(L + n, R) + 1 / hopWeight(L, n + R) + g2 / emitWeight(L, n, R) + n * emitWeight(L, n - 1, R))

def floorAt(N: Nat) -> Real:
    return energyFloor(min(N, top))

# The configuration with just "hole" phonons, all at the electron, is exempt.
assert (0 < omega and 0 < far and far <= omega and 2 + g2 / omega + highestFloor <= 2 * omega * cap
        and 2 + g2 / far + highestFloor <= (omega - far) * top and all(energyFloor(N) <= highestFloor for N in range(top + 1))
        and all(L + R == 0 and n == hole or floorAt(L + n + R) <= localEnergy(L, n, R) and floorAt(R + n + L) <= localEnergy(R, n, L)
                for R in range(top + 1) for L in range(cap) for n in range(top + 1 - L - R)))

# ---------- The trial states ----------
S = 72
trials = 1
widest = 641
yScale = real(16)
def rawDim(i: Nat) -> Nat: ...
def rawExpo(i: Nat) -> Nat: ...
def rawVec(i: Nat) -> Nat: ...
def rawKept(i: Nat) -> Nat: ...
def rawDir(i: Nat) -> Nat: ...
def rawWord(i: Nat) -> Nat: ...
def rawGuess(i: Nat) -> Real: ...

def guess(t: Nat) -> Real:
    return rawGuess(2 * t) + rawGuess(2 * t + 1)

# ---------- The decoder. Integers of 126 bits are held in two words, in two's complement. ----------
def stream(i: Nat) -> Nat: ...
def loose(i: Nat) -> Nat: ...
def freq(i: Nat) -> Nat: ...
def cornerCount(i: Nat) -> Nat: ...
def down(i: Nat) -> Nat: ...
def across(i: Nat) -> Nat: ...
def high(i: Nat) -> Nat: ...
def codedDim(i: Nat) -> Nat: ...
def codedExpo(i: Nat) -> Nat: ...
def columnStep(i: Nat) -> Nat: ...
def blockStep(i: Nat) -> Nat: ...
def reach(i: Nat) -> Nat: ...
def noiseLevel(i: Nat) -> Nat: ...
def factor(i: Nat) -> Nat: ...

@table(64)
def two(k: Nat) -> Nat:
    return 2 ** k

def third(w: Nat, r: Nat) -> Nat:
    return (w if r == 0 else w // 2097152 if r == 1 else w // 4398046511104) % 2097152

def extend(lo: Nat) -> Nat:
    return 0 if lo < 4611686018427387904 else 9223372036854775807

def biased(lo: Nat, hi: Nat, part: Nat) -> Nat:
    return (lo + 4611688217451692032 if part == 0 else hi + 4611688217451692032 + (lo + 4611688217451692032) // 9223372036854775808) % 9223372036854775808

def needed(a: Nat, b: Nat) -> Nat:
    return ((0 if a == 4611688217451692032 else 1 if a // 2097152 == 2199024304128 else 2 if a // 4398046511104 == 1048576 else 3) if b == 4611688217451692032 else
            4 if b // 2097152 == 2199024304128 else 5 if b // 4398046511104 == 1048576 else 6)

# Digit l, or for l = 6 the number of digits.
def plainDigit(lo: Nat, hi: Nat, l: Nat) -> Nat:
    return needed(biased(lo, hi, 0), biased(lo, hi, 1)) if l == 6 else third(biased(lo, hi, l // 3), l % 3)

# The same for the number divided by 2^e, starting with the most significant digit.
def scaledDigit(lo: Nat, hi: Nat, e: Nat, l: Nat) -> Nat:
    return ((0 if lo + hi == 0 else (e + 26) // 21) if l == 6 else plainDigit(0, (lo if e == 57 else lo % two(e + 6)) * two(57 - e), 5 - l) if e <= 57 else
            plainDigit(lo % two(e - 57) * two(120 - e), lo // two(e - 57) + hi % two(e - 57) * two(120 - e), 5 - l))

def spot(lengths: Nat, i: Nat, left: Nat) -> Nat:
    return 6 if left == 0 else 8 * i + (6 - left) if i < lengths % 1024 else spot(lengths // 1024, i - lengths % 1024, left - 1)

def digitsIn(lengths: Nat) -> Nat:
    return 0 if lengths < 1 else 1 if lengths < 1024 else 2 if lengths < 1048576 else 3 if lengths < 1073741824 else 4 if lengths < 1099511627776 else 5 if lengths < 1125899906842624 else 6

def segmentOf(p: Nat, lengths: Nat, l: Nat) -> Nat:
    return (1024 * (p) + lengths // 1 % 1024 if l == 0 else 1024 * (p + lengths // 1 % 1024) + lengths // 1024 % 1024 if l == 1 else 1024 * (p + lengths // 1 % 1024 + lengths // 1024 % 1024) + lengths // 1048576 % 1024 if l == 2 else 1024 * (p + lengths // 1 % 1024 + lengths // 1024 % 1024 + lengths // 1048576 % 1024) + lengths // 1073741824 % 1024 if l == 3 else 1024 * (p + lengths // 1 % 1024 + lengths // 1024 % 1024 + lengths // 1048576 % 1024 + lengths // 1073741824 % 1024) + lengths // 1099511627776 % 1024 if l == 4 else 1024 * (p + lengths // 1 % 1024 + lengths // 1024 % 1024 + lengths // 1048576 % 1024 + lengths // 1073741824 % 1024 + lengths // 1099511627776 % 1024) + lengths // 1125899906842624 % 1024 if l == 5 else 0)

def triple(x: Nat, y: Nat) -> Nat:
    x0 = x % 2097152
    x1 = x // 2097152 % 2097152
    x2 = x // 4398046511104 % 2097152
    y0 = y % 2097152
    y1 = y // 2097152 % 2097152
    y2 = y // 4398046511104 % 2097152
    return x0 * y0 + x1 * y1 + x2 * y2 + 1048576 * (12582912 - (x0 + x1 + x2 + y0 + y1 + y2))

# One word of the rounded product of a factor and the sum of (t_j - 2^58) 2^(21 j - 36).
def combine(t0: Nat, t1: Nat, t2: Nat, t3: Nat, t4: Nat, t5: Nat, t6: Nat, f: Nat, part: Nat) -> Nat:
    c0 = t0
    d0 = c0 % 2097152
    c1 = t1 + c0 // 2097152
    d1 = c1 % 2097152
    c2 = t2 + c1 // 2097152
    d2 = c2 % 2097152
    c3 = t3 + c2 // 2097152
    d3 = c3 % 2097152
    c4 = t4 + c3 // 2097152
    d4 = c4 % 2097152
    c5 = t5 + c4 // 2097152
    d5 = c5 % 2097152
    c6 = t6 + c5 // 2097152
    d6 = c6 % 2097152
    c7 = c6 // 2097152
    d7 = c7 % 2097152
    c8 = c7 // 2097152
    d8 = c8 % 2097152
    f0 = factor(f + 0)
    f1 = factor(f + 1)
    f2 = factor(f + 2)
    f3 = factor(f + 3)
    f4 = factor(f + 4)
    f5 = factor(f + 5)
    f6 = factor(f + 6)
    s0 = factor(f + 7) + d0 * f0
    s1 = factor(f + 8) + d0 * f1 + d1 * f0 + s0 // 2097152
    s2 = factor(f + 9) + d0 * f2 + d1 * f1 + d2 * f0 + s1 // 2097152
    s3 = factor(f + 10) + d0 * f3 + d1 * f2 + d2 * f1 + d3 * f0 + s2 // 2097152
    s4 = factor(f + 11) + d0 * f4 + d1 * f3 + d2 * f2 + d3 * f1 + d4 * f0 + s3 // 2097152
    s5 = factor(f + 12) + d0 * f5 + d1 * f4 + d2 * f3 + d3 * f2 + d4 * f1 + d5 * f0 + s4 // 2097152
    s6 = factor(f + 13) + d0 * f6 + d1 * f5 + d2 * f4 + d3 * f3 + d4 * f2 + d5 * f1 + d6 * f0 + s5 // 2097152
    s7 = factor(f + 14) + d1 * f6 + d2 * f5 + d3 * f4 + d4 * f3 + d5 * f2 + d6 * f1 + d7 * f0 + s6 // 2097152
    s8 = factor(f + 15) + d2 * f6 + d3 * f5 + d4 * f4 + d5 * f3 + d6 * f2 + d7 * f1 + d8 * f0 + s7 // 2097152
    s9 = factor(f + 16) + d3 * f6 + d4 * f5 + d5 * f4 + d6 * f3 + d7 * f2 + d8 * f1 + s8 // 2097152
    s10 = factor(f + 17) + d4 * f6 + d5 * f5 + d6 * f4 + d7 * f3 + d8 * f2 + s9 // 2097152
    s11 = factor(f + 18) + d5 * f6 + d6 * f5 + d7 * f4 + d8 * f3 + s10 // 2097152
    s12 = factor(f + 19) + d6 * f6 + d7 * f5 + d8 * f4 + s11 // 2097152
    s13 = factor(f + 20) + d7 * f6 + d8 * f5 + s12 // 2097152
    return s8 % 2097152 + 2097152 * (s9 % 2097152 + 2097152 * (s10 % 2097152)) if part == 0 else s11 % 2097152 + 2097152 * (s12 % 2097152 + 2097152 * (s13 % 2097152))

# Each block has a staircase pattern. The first 15552 are A, M and B, by levels. Then each pass has M, Y and C.
# The first pass has the triangular factor of A in the place of M.

@table(72 + 1)
def codedFirst(i: Nat) -> Nat:
    return 0 if i == 0 else codedFirst(i - 1) + codedDim(i - 1)

@table(3027456 + 1)
def cornerStart(i: Nat) -> Nat:
    return 0 if i == 0 else cornerStart(i - 1) + cornerCount(i - 1)

@table(cornerStart(3027456) + 1)
def downSum(i: Nat) -> Nat:
    return 0 if i == 0 else downSum(i - 1) + down(i - 1)

@table(cornerStart(3027456) + 1)
def acrossSum(i: Nat) -> Nat:
    return 0 if i == 0 else acrossSum(i - 1) + across(i - 1)

def rowLength(b: Nat, i: Nat) -> Nat:
    s = cornerStart(b)
    return sum(across(s + k) if i + downSum(s) < downSum(s + k + 1) else 0 for k in range(cornerCount(b)))

def columnLength(b: Nat, j: Nat) -> Nat:
    s = cornerStart(b)
    return sum(down(s + k) if j + acrossSum(s + k) < acrossSum(cornerStart(b + 1)) else 0 for k in range(cornerCount(b)))

def blockM(p: Nat, Na: Nat, N: Nat) -> Nat:
    return 15552 + 751680 * p + Na * 72 + N if 0 < p else 216 * (71 - Na - N) + 72 + Na if Na + N < 72 else 144

def blockY(p: Nat, Na: Nat, n: Nat, Nb: Nat) -> Nat:
    return 20736 + 751680 * p + (Na * 72 + n) * 72 + Nb

def rowSector(b: Nat) -> Nat:
    r = (b - 15552) % 751680
    return (r // 72 if r < 5184 else (r // 5184 - 1) % 72) if 15552 <= b else b % 72 - (b // 216 if b // 72 % 3 == 0 else b // 72 % 3 - 1)

def columnSector(b: Nat) -> Nat:
    return 71 - b // 216 - b % 72 if b < 15552 and b // 72 % 3 == 1 else b % 72

# View 2 b has the rows of block b as its lines, and view 2 b + 1 has the columns.
def lengthIn(u: Nat, i: Nat) -> Nat:
    return rowLength(u // 2, i) if u % 2 == 0 else columnLength(u // 2, i)

@table(6044544)
def lineCount(u: Nat) -> Nat:
    b = u // 2
    r = (b - 15552) % 751680
    return lengthIn(2 * b + 1 - u % 2, 0) if r < 5184 or (u % 2 == 0 if r < 378432 else rowSector(b) + u % 2 <= b % 72) else 0

@table(6044544 + 1)
def lineStart(i: Nat) -> Nat:
    return 0 if i == 0 else lineStart(i - 1) + lineCount(i - 1)

def viewOfSearch(p: Nat, i: Nat, n: Nat) -> Nat:
    return i if n < 2 else viewOfSearch(p, i + n // 2, n - n // 2) if lineStart(i + n // 2) <= p else viewOfSearch(p, i, n // 2)

@table(lineStart(6044544) // 8 + 2)
def viewOfHint(k: Nat) -> Nat:
    return viewOfSearch(8 * k, 0, 6044544)

def viewOf(p: Nat) -> Nat:
    i = viewOfHint(p // 8)
    return viewOfSearch(p, i, viewOfHint(p // 8 + 1) + 1 - i)

lines = lineStart(6044544)
stored = lineStart(31104)

def lineIn(u: Nat, i: Nat) -> Nat:
    return lineStart(u) + i if i < lineCount(u) else lines

@table(lines)
def view(line: Nat) -> Nat:
    return viewOf(line)

@table(lines)
def lineLength(line: Nat) -> Nat:
    return lengthIn(view(line), line - lineStart(view(line)))

def innerSector(line: Nat) -> Nat:
    return columnSector(view(line) // 2) if view(line) % 2 == 0 else rowSector(view(line) // 2)

def innerState(line: Nat) -> Nat:
    return codedFirst(innerSector(line))

# A row holds its low words, and then the high words of its first few entries.
def rowSize(line: Nat) -> Nat:
    u = view(line)
    return 0 if u % 2 == 1 else lineLength(line) + (min(lineLength(line), high(u + 1)) if line < lineStart(u) + high(u) else 0)

def lineSpace(line: Nat) -> Nat:
    return sum((min(lineLength(line), reach(6 * innerSector(line) + l)) + 2) // 3 for l in range(6))

def isColumnA(line: Nat) -> Nat:
    return view(line) % 2 if line < stored and view(line) // 144 % 3 == 0 else 0

def packSize(line: Nat) -> Nat:
    r = (view(line) // 2 - 15552) % 751680
    return 0 if 5184 <= r and (r < 378432 or 4541184 <= view(line)) else lineSpace(line) + ((lineLength(line) + 2) // 3 if isColumnA(line) == 1 else 0)

def finalSize(line: Nat) -> Nat:
    return lineSpace(line) if blockY(3, 0, 0, 0) <= view(line) // 2 or isColumnA(line) == 1 else 0

# A column of A is normalized by its own size, and other lines entry by entry.
def lineDigit(lo: Nat, hi: Nat, line: Nat, j: Nat, l: Nat) -> Nat:
    own = isColumnA(line)
    d = scaledDigit(lo, hi, codedExpo(innerState(line) + j if own == 0 else codedFirst(view(line) // 2 % 72) + (line - lineStart(view(line)))), l)
    return d if own == 0 or l < 6 else min(d, 1 + sum(1 if j < reach(6 * innerSector(line) + k) else 0 for k in range(6)))

@table(lines + 1)
def rowStart(i: Nat) -> Nat:
    return 0 if i == 0 else rowStart(i - 1) + rowSize(i - 1)

def rowOfSearch(p: Nat, i: Nat, n: Nat) -> Nat:
    return i if n < 2 else rowOfSearch(p, i + n // 2, n - n // 2) if rowStart(i + n // 2) <= p else rowOfSearch(p, i, n // 2)

@table(rowStart(lines) // 32 + 2)
def rowOfHint(k: Nat) -> Nat:
    return rowOfSearch(32 * k, 0, lines)

def rowOf(p: Nat) -> Nat:
    i = rowOfHint(p // 32)
    return rowOfSearch(p, i, rowOfHint(p // 32 + 1) + 1 - i)

@table(lines + 1)
def space(i: Nat) -> Nat:
    return 0 if i == 0 else space(i - 1) + packSize(i - 1)

def spaceLineSearch(p: Nat, i: Nat, n: Nat) -> Nat:
    return i if n < 2 else spaceLineSearch(p, i + n // 2, n - n // 2) if space(i + n // 2) <= p else spaceLineSearch(p, i, n // 2)

@table(space(lines) // 32 + 2)
def spaceLineHint(k: Nat) -> Nat:
    return spaceLineSearch(32 * k, 0, lines)

def spaceLine(p: Nat) -> Nat:
    i = spaceLineHint(p // 32)
    return spaceLineSearch(p, i, spaceLineHint(p // 32 + 1) + 1 - i)

@table(lines + 1)
def finalSpace(i: Nat) -> Nat:
    return 0 if i == 0 else finalSpace(i - 1) + finalSize(i - 1)

def finalSpaceLineSearch(p: Nat, i: Nat, n: Nat) -> Nat:
    return i if n < 2 else finalSpaceLineSearch(p, i + n // 2, n - n // 2) if finalSpace(i + n // 2) <= p else finalSpaceLineSearch(p, i, n // 2)

@table(finalSpace(lines) // 32 + 2)
def finalSpaceLineHint(k: Nat) -> Nat:
    return finalSpaceLineSearch(32 * k, 0, lines)

def finalSpaceLine(p: Nat) -> Nat:
    i = finalSpaceLineHint(p // 32)
    return finalSpaceLineSearch(p, i, finalSpaceLineHint(p // 32 + 1) + 1 - i)

@table(212992 + 1)
def freqSum(i: Nat) -> Nat:
    return 0 if i == 0 else freqSum(i - 1) + freq(i - 1)

def symbolOfSearch(p: Nat, i: Nat, n: Nat) -> Nat:
    return i if n < 2 else symbolOfSearch(p, i + n // 2, n - n // 2) if freqSum(i + n // 2) <= p else symbolOfSearch(p, i, n // 2)

@table(freqSum(212992) // 512 + 2)
def symbolOfHint(k: Nat) -> Nat:
    return symbolOfSearch(512 * k, 0, 212992)

def symbolOf(p: Nat) -> Nat:
    i = symbolOfHint(p // 512)
    return symbolOfSearch(p, i, symbolOfHint(p // 512 + 1) + 1 - i)

def place(line: Nat, j: Nat) -> Nat:
    u = view(line)
    r = line if u % 2 == 0 else lineStart(u - 1) + j
    p = rowStart(r) + (j if u % 2 == 0 else line - lineStart(u))
    n = lineLength(r)
    return 4096 * p + (n if p + n < rowStart(r + 1) else 0)

# One step of asymmetric numeral systems. The word holds the state, the position in the stream and the symbol.
def decode(w: Nat, kind: Nat, odd: Nat, expected: Nat) -> Nat:
    base = expected // 128 - 12
    x = w // 8589934592
    p = w // 256 % 33554432
    slot = 32768 * (104 * (kind + (4 * odd if expected < 640 else 0)) + (expected - 128 * base) // 16) + x % 32768
    k = symbolOf(slot)
    y = freq(k) * (x // 32768) + (slot - freqSum(k))
    return (k + base) % 256 + 256 * (p + 33554432 * y if 8388608 <= y else p + 1 + 33554432 * (256 * y + stream(p)) if 32768 <= y else
                                     p + 2 + 33554432 * (65536 * y + 256 * stream(p) + stream(p + 1)))

def looseBits(p: Nat, n: Nat) -> Nat:
    return (loose(p // 32) + 4294967296 * loose(p // 32 + 1)) // two(p % 32) % two(n)

def following(state: Nat, parity: Nat) -> Nat:
    return state // 2 % 2 + 2 * ((state // 4 + state) % 2) + 4 * ((state // 8 + parity) % 2) + 8 * (state // 16) + 16 * (state % 2)

def blend(old: Nat, new: Nat, k: Nat) -> Nat:
    return (old * (k - 1) + new + k // 2) // k

# The second word holds the position in the loose bits, the state of the trellis, and the running means of the column and the row.
def advance(p: Nat, w: Nat, last: Nat, means: Nat, above: Nat, t: Nat) -> Nat:
    line = rowOf(p)
    u = view(line)
    i = line - lineStart(u)
    j = p - rowStart(line)
    left = 32768 if j == 0 else means % 65536
    over = 0 if i == 0 else above // 65536 % 32768
    state = 0 if i + j == 0 else means // 2147483648 % 32
    return (last if lineLength(line) <= j else
            decode(17663117729957150720 if p == 0 else last, 2 + u // 144 % 3 if 432 <= u else 1 if i < 2 or j < 2 else 0, state % 2, over + left - 32768) if w == 0 else
            2147483648 * following(state, t % 2 if t < 4 else looseBits(last // 68719476736 + 1, 1))
            + 68719476736 * (last // 68719476736 + max(min(t, 1), t // 2)) + 65536 * blend(over, 128 * t, min(i + 1, 32 if 432 <= u else 4))
            + blend(left, 32768 + 128 * t - over, min(j + 1, 32 if 432 <= u else min(12, 2 * i + 1))))

def stride(p: Nat) -> Nat:
    line = rowOf(p)
    return rowStart(line) - rowStart(line - 1)

@table(rowStart(stored), 2)
def coder(p: Nat, w: Nat) -> Nat:
    return advance(p, w, 0 if p == 0 else coder(p - 1, w), 0 if p == 0 else coder(p - 1, 1), 0 if p == 0 else coder(p - (stride(p) - 1) - 1, 1),
                   0 if w == 0 else coder(p, w - 1) % 256)

def carried(p: Nat, n: Nat, head: Nat, step: Nat, l: Nat) -> Nat:
    return (step * (0 if n < 21 * l else looseBits(p + 21 * l, 21) if 21 * l + 21 <= n else looseBits(p + 21 * l, n - 21 * l) + head * two(n - 21 * l))
            + (0 if l == 0 else carried(p, n, head, step, l - 1) // 2097152))

def magnitude(p: Nat, n: Nat, head: Nat, step: Nat, l: Nat) -> Nat:
    return ((step * (head * two(n) + looseBits(p, n)) if l == 0 else 0) if n < 32 else
            carried(p, n, head, step, l) % 2097152 + 2097152 * (carried(p, n, head, step, l + 1) % 2097152 + 2097152 * (carried(p, n, head, step, l + 2) % 2097152)))

# One word of a prediction plus its stored correction.
def corrected(line: Nat, j: Nat, part: Nat, lo: Nat, hi: Nat) -> Nat:
    b = view(line) // 2
    t = coder(rowStart(line) + j, 0) % 256
    n = t // 2 - 1
    p = coder(rowStart(line) + j, 1) // 68719476736 - n
    step = max(1, ((16 if b // 72 % 3 == 1 else columnStep(innerState(line) + j)) * blockStep(b) + 16) // 32)
    less = 0 if t == 0 else step * (coder(rowStart(line) + j, 1) // 34359738368 % 2)
    even = magnitude(p, n, t - 2 * n, 2 * step, 0)
    x = (even + (9223372036854775808 - less)) % 9223372036854775808
    y = 0 if part == 0 else magnitude(p, n, t - 2 * n, 2 * step, 3) - (1 if even < less else 0)
    return ((lo + x if part == 0 else hi + y + (lo + x) // 9223372036854775808) if t == 0 or looseBits(p - 1, 1) == 0 else
            lo + (9223372036854775808 - x) if part == 0 else hi + (9223372036854775807 - y) + (1 if x <= lo else 0)) % 9223372036854775808

def predicted(t0: Nat, t1: Nat, t2: Nat, t3: Nat, t4: Nat, t5: Nat, t6: Nat, f: Nat, line: Nat, j: Nat, part: Nat) -> Nat:
    return corrected(line, j, part, combine(t0, t1, t2, t3, t4, t5, t6, f, 0), 0 if part == 0 else combine(t0, t1, t2, t3, t4, t5, t6, f, 1))

@table(73)
def levelLine(level: Nat) -> Nat:
    return lineStart(432 * level)

@table(73)
def levelStart(level: Nat) -> Nat:
    return rowStart(levelLine(level))

@table(levelStart(1))
def level0(p: Nat) -> Nat:
    line = rowOf(p)
    return corrected(line, (p - rowStart(line)) % lineLength(line), (p - rowStart(line)) // lineLength(line), 0, 0)

def loweringDigit(line: Nat, j: Nat, l: Nat) -> Nat:
    w = place(line, j)
    lo = level0(w // 4096)
    hi = extend(lo) if w % 4096 == 0 else level0(w // 4096 + w % 4096)
    return lineDigit(lo, hi, line, j, l) if 0 == 0 else plainDigit(lo, hi, l)

def loweringScan(line: Nat, j: Nat, left: Nat) -> Nat:
    return (0 if j == 0 or left == 0 else (j + 2) // 3 + 1024 * loweringScan(line, j, left - 1) if 6 < loweringDigit(line, j - 1, 6) + left else
            loweringScan(line, j - 1, left))

@table(levelLine(1) - 0)
def loweringLengths(i: Nat) -> Nat:
    line = 0 + i
    return loweringScan(line, lineLength(line), 6) if 288 <= view(line) else 0

def loweringLengthsOf(line: Nat) -> Nat:
    return 0 if line == lines else loweringLengths(line - 0)

@table(space(levelLine(1)) - space(0))
def loweringWords(i: Nat) -> Nat:
    p = space(0) + i
    line = spaceLine(p)
    w = spot(loweringLengths(line - 0), p - space(line), 6)
    j = 3 * (w // 8)
    l = w % 8
    n = lineLength(line)
    return 0 if l == 6 else loweringDigit(line, j, l) + 2097152 * ((loweringDigit(line, j + 1, l) if j + 1 < n else 1048576) + 2097152 * (loweringDigit(line, j + 2, l) if j + 2 < n else 1048576))

def pack0Digit(line: Nat, j: Nat, l: Nat) -> Nat:
    w = place(line, j)
    lo = level0(w // 4096 - levelStart(0))
    hi = extend(lo) if w % 4096 == 0 else level0(w // 4096 + w % 4096 - levelStart(0))
    return plainDigit(lo, hi, l)

def pack0Scan(line: Nat, j: Nat, left: Nat) -> Nat:
    return (0 if j == 0 or left == 0 else (j + 2) // 3 + 1024 * pack0Scan(line, j, left - 1) if 6 < pack0Digit(line, j - 1, 6) + left else
            pack0Scan(line, j - 1, left))

@table(lineStart(288) - levelLine(0))
def pack0Lengths(i: Nat) -> Nat:
    line = levelLine(0) + i
    return pack0Scan(line, lineLength(line), 6) if 0 == 0 else 0

def pack0LengthsOf(line: Nat) -> Nat:
    return 0 if line == lines else pack0Lengths(line - levelLine(0))

@table(space(lineStart(288)) - space(levelLine(0)))
def pack0Words(i: Nat) -> Nat:
    p = space(levelLine(0)) + i
    line = spaceLine(p)
    w = spot(pack0Lengths(line - levelLine(0)), p - space(line), 6)
    j = 3 * (w // 8)
    l = w % 8
    n = lineLength(line)
    return 0 if l == 6 else pack0Digit(line, j, l) + 2097152 * ((pack0Digit(line, j + 1, l) if j + 1 < n else 1048576) + 2097152 * (pack0Digit(line, j + 2, l) if j + 2 < n else 1048576))

def dot1Run(s: Nat, u: Nat) -> Nat:
    n = min(s % 1024, u % 1024)
    p = s // 1024
    q = u // 1024
    return sum(triple(pack0Words(p + i), loweringWords(q + i)) for i in range(n)) + 9895604649984 * (1024 - n)

def dot1(j: Nat, p: Nat, m: Nat, q: Nat, n: Nat) -> Nat:
    pairs = min(digitsIn(m) - (j - 1), digitsIn(n) - (1 - j))
    return 144115188075855872 if pairs == 0 else sum(dot1Run(segmentOf(p, m, l + (j - 1)), segmentOf(q, n, l + (1 - j))) for l in range(pairs)) + 144115188075855872 - 10133099161583616 * pairs

@table(levelStart(2) - levelStart(1))
def level1(k: Nat) -> Nat:
    line = rowOf(levelStart(1) + k)
    u = view(line)
    i = line - lineStart(u)
    slot = levelStart(1) + k - rowStart(line)
    j = slot % lineLength(line)
    kind = u // 144 % 3
    a1 = lineIn(u + 2 * kind - 434, i)
    a2 = lineIn(u + 2 * kind - 431, j)
    b1 = lineIn(289 + 2 * columnSector(u // 2) + kind, j)
    b2 = lineIn(290 + 2 * rowSector(u // 2), i)
    origin = space(levelLine(0))
    p1 = space(a1) - origin
    p2 = space(a2) - origin
    m1 = pack0LengthsOf(a1)
    m2 = pack0LengthsOf(a2)
    q1 = space(b1)
    q2 = space(b2)
    n1 = loweringLengthsOf(b1)
    n2 = loweringLengthsOf(b2)
    def term(l: Nat) -> Nat:
        x = dot1(l, p2, m2, q2, n2)
        return dot1(l, p1, m1, q1, n1) + (288230376151711744 - x if kind == 0 else x)
    return predicted(term(0), term(1), term(2), term(3), term(4), term(5), term(6), 21 if kind == 0 else 1512, line, j, slot // lineLength(line))

# Left out here: 4480 repetitive lines, which define pack1Digit, pack1Scan, pack1Lengths, pack1LengthsOf, pack1Words, dot2Run, dot2, level2, pack2Digit, pack2Scan, pack2Lengths, pack2LengthsOf and more.

def anyLevel(p: Nat) -> Nat:
    return ((((((level0(p - levelStart(0)) if p < levelStart(1) else level1(p - levelStart(1))) if p < levelStart(2) else (level2(p - levelStart(2)) if p < levelStart(3) else level3(p - levelStart(3)))) if p < levelStart(4) else ((level4(p - levelStart(4)) if p < levelStart(5) else level5(p - levelStart(5))) if p < levelStart(6) else (level6(p - levelStart(6)) if p < levelStart(7) else (level7(p - levelStart(7)) if p < levelStart(8) else level8(p - levelStart(8)))))) if p < levelStart(9) else (((level9(p - levelStart(9)) if p < levelStart(10) else level10(p - levelStart(10))) if p < levelStart … (3457 more characters)

def codedSectorSearch(p: Nat, i: Nat, n: Nat) -> Nat:
    return i if n < 2 else codedSectorSearch(p, i + n // 2, n - n // 2) if codedFirst(i + n // 2) <= p else codedSectorSearch(p, i, n // 2)

@table(codedFirst(72) // 1 + 2)
def codedSectorHint(k: Nat) -> Nat:
    return codedSectorSearch(1 * k, 0, 72)

def codedSector(p: Nat) -> Nat:
    i = codedSectorHint(p // 1)
    return codedSectorSearch(p, i, codedSectorHint(p // 1 + 1) + 1 - i)

def lineA(i: Nat, k: Nat) -> Nat:
    N = codedSectorHint(i)
    return lineIn(432 * (N - k) + 2 * N + 1, i - codedFirst(N))

def lineX(p: Nat, y: Nat, i: Nat, N: Nat, k: Nat) -> Nat:
    Na = codedSectorHint(i)
    return lineIn(2 * blockY(p, Na, N - k, k) if y == 1 else 2 * blockY(p, Na, N - k, k) + 746496 if Na <= k else
                  2 * blockY(p, k, N - k, Na) + 746497, i - codedFirst(Na))

# The resolvent of the oscillator at the electron, when there are s phonons elsewhere.
@table(72, 72)
def upward(s: Nat, n: Nat) -> Real:
    return 0 if n == 0 else 1 / (omega * (s + n - 1) - guess(0) - g * g * (n - 1) * upward(s, n - 1))

@table(72, 73)
def downward(s: Nat, k: Nat) -> Real:
    return 0 if k == 0 else 1 / (omega * (s + 72 - k) - guess(0) - g * g * (73 - k) * downward(s, k - 1))

@table(72, 72, 72)
def resolvent(s: Nat, n: Nat, k: Nat) -> Real:
    return (1 / (omega * (s + n) - guess(0) - g * g * (n * upward(s, n) + (n + 1) * downward(s, 71 - n))) if k == 0 else
            resolvent(s, n, k - 1) * g * sqrt(n + k) * downward(s, 72 - n - k))

def whole(x: Real, low: Nat, k: Nat) -> Nat:
    return low if k == 0 else whole(x, low + two(k - 1) if low + two(k - 1) <= x else low, k - 1)

@table(746496)
def green(k: Nat) -> Nat:
    s = k // 10368
    part = k // 5184 % 2
    n = k // 72 % 72
    m = k % 72
    x = resolvent(s, min(n, m), max(n, m) - min(n, m)) * 144115188075855872 + 1.234567e-30
    return 0 if 72 <= s + min(n, m) else whole(x, 0, 63) if part == 0 else whole((x - whole(x, 0, 63)) * 9223372036854775808, 0, 63)

def spread(a: Nat) -> Nat:
    return 1 if a // 2097152 == 2199024304128 else 1024 if a // 4398046511104 == 1048576 else 1048576

def inside(b: Nat, i: Nat, j: Nat) -> Nat:
    return 1 if i < lineCount(2 * b) and j < lineLength(lineStart(2 * b) + i) else 0

def depth(b: Nat, i: Nat, j: Nat, left: Nat) -> Nat:
    return 0 if left == 0 or inside(b, i, j) == 0 else 1 + depth(b + 72, i, j, left - 1)

@table(144)
def echo(K: Nat) -> Nat:
    return whole(4096 / (omega * K - guess(0)) + 0.4321, 0, 20)

def unitDigit(line: Nat, j: Nat, l: Nat) -> Nat:
    w = place(line, j)
    lo = anyLevel(w // 4096)
    hi = extend(lo) if w % 4096 == 0 else anyLevel(w // 4096 + w % 4096)
    return lineDigit(lo, hi, line, j, l) if view(line) // 144 % 3 == 0 else plainDigit(lo, hi, l)

def unitScan(line: Nat, j: Nat, left: Nat) -> Nat:
    return (0 if j == 0 or left == 0 else (j + 2) // 3 + 1024 * unitScan(line, j, left - 1) if 6 < unitDigit(line, j - 1, 6) + left else
            unitScan(line, j - 1, left))

@table(stored - 0)
def unitLengths(i: Nat) -> Nat:
    line = 0 + i
    return unitScan(line, lineLength(line), 6) if view(line) // 144 % 3 < 2 else 0

def unitLengthsOf(line: Nat) -> Nat:
    return 0 if line == lines else unitLengths(line - 0)

@table(space(stored) - space(0))
def unitWords(i: Nat) -> Nat:
    p = space(0) + i
    line = spaceLine(p)
    w = spot(unitLengths(line - 0), p - space(line), 6)
    j = 3 * (w // 8)
    l = w % 8
    n = lineLength(line)
    return 0 if l == 6 else unitDigit(line, j, l) + 2097152 * ((unitDigit(line, j + 1, l) if j + 1 < n else 1048576) + 2097152 * (unitDigit(line, j + 2, l) if j + 2 < n else 1048576))

def columnDigit(line: Nat, j: Nat, l: Nat) -> Nat:
    w = place(line, j)
    lo = anyLevel(w // 4096)
    hi = extend(lo) if w % 4096 == 0 else anyLevel(w // 4096 + w % 4096)
    return plainDigit(lo, hi, l)

def columnScan(line: Nat, j: Nat, left: Nat) -> Nat:
    return (0 if j == 0 or left == 0 else (j + 2) // 3 + 1024 * columnScan(line, j, left - 1) if 6 < columnDigit(line, j - 1, 6) + left else
            columnScan(line, j - 1, left))

@table(stored - 0)
def columnLengths(i: Nat) -> Nat:
    line = 0 + i
    return columnScan(line, lineLength(line), 6) if isColumnA(line) == 1 else 0

def columnLengthsOf(line: Nat) -> Nat:
    return 0 if line == lines else columnLengths(line - 0)

@table(finalSpace(stored) - finalSpace(0))
def columnWords(i: Nat) -> Nat:
    p = finalSpace(0) + i
    line = finalSpaceLine(p)
    w = spot(columnLengths(line - 0), p - finalSpace(line), 6)
    j = 3 * (w // 8)
    l = w % 8
    n = lineLength(line)
    return 0 if l == 6 else columnDigit(line, j, l) + 2097152 * ((columnDigit(line, j + 1, l) if j + 1 < n else 1048576) + 2097152 * (columnDigit(line, j + 2, l) if j + 2 < n else 1048576))

def unitSegments(v: Nat) -> Nat:
    return codedSectorHint(v) + 1

def unitLine(v: Nat, k: Nat) -> Nat:
    return lineA(v, k)

@table(codedFirst(72))
def unitLimbs(v: Nat) -> Nat:
    return digitsIn(sum(0 if unitLine(v, k) == lines else two(10 * (digitsIn(unitLengthsOf(unitLine(v, k))) - 1)) for k in range(unitSegments(v))))

def unitVectorSize(v: Nat) -> Nat:
    return 0 if unitLimbs(v) == 0 else (unitLimbs(v)) * unitSegments(v)

@table(codedFirst(72) + 1)
def unitStart(i: Nat) -> Nat:
    return 0 if i == 0 else unitStart(i - 1) + unitVectorSize(i - 1)

def unitVectorOfSearch(p: Nat, i: Nat, n: Nat) -> Nat:
    return i if n < 2 else unitVectorOfSearch(p, i + n // 2, n - n // 2) if unitStart(i + n // 2) <= p else unitVectorOfSearch(p, i, n // 2)

@table(unitStart(codedFirst(72)) // 32 + 2)
def unitVectorOfHint(k: Nat) -> Nat:
    return unitVectorOfSearch(32 * k, 0, codedFirst(72))

def unitVectorOf(p: Nat) -> Nat:
    i = unitVectorOfHint(p // 32)
    return unitVectorOfSearch(p, i, unitVectorOfHint(p // 32 + 1) + 1 - i)

def unitVector(v: Nat) -> Nat:
    return (unitStart(v) * 1024 + unitSegments(v)) * 8 + unitLimbs(v)

@table(unitStart(codedFirst(72)))
def unitDir(p: Nat) -> Nat:
    v = unitVectorOf(p)
    l = (p - unitStart(v)) // unitSegments(v)
    line = unitLine(v, (p - unitStart(v)) % unitSegments(v))
    return 0 if line == lines else lineLength(line) if l == unitLimbs(v) else segmentOf(space(line), unitLengthsOf(line), l)

def columnSegments(v: Nat) -> Nat:
    return codedSectorHint(v) + 1

def columnLine(v: Nat, k: Nat) -> Nat:
    return lineA(v, k)

@table(codedFirst(72))
def columnLimbs(v: Nat) -> Nat:
    return digitsIn(sum(0 if columnLine(v, k) == lines else two(10 * (digitsIn(columnLengthsOf(columnLine(v, k))) - 1)) for k in range(columnSegments(v))))

def columnVectorSize(v: Nat) -> Nat:
    return 0 if columnLimbs(v) == 0 else (columnLimbs(v)) * columnSegments(v)

@table(codedFirst(72) + 1)
def columnStart(i: Nat) -> Nat:
    return 0 if i == 0 else columnStart(i - 1) + columnVectorSize(i - 1)

def columnVectorOfSearch(p: Nat, i: Nat, n: Nat) -> Nat:
    return i if n < 2 else columnVectorOfSearch(p, i + n // 2, n - n // 2) if columnStart(i + n // 2) <= p else columnVectorOfSearch(p, i, n // 2)

@table(columnStart(codedFirst(72)) // 32 + 2)
def columnVectorOfHint(k: Nat) -> Nat:
    return columnVectorOfSearch(32 * k, 0, codedFirst(72))

def columnVectorOf(p: Nat) -> Nat:
    i = columnVectorOfHint(p // 32)
    return columnVectorOfSearch(p, i, columnVectorOfHint(p // 32 + 1) + 1 - i)

def columnVector(v: Nat) -> Nat:
    return (columnStart(v) * 1024 + columnSegments(v)) * 8 + columnLimbs(v)

@table(columnStart(codedFirst(72)))
def columnDir(p: Nat) -> Nat:
    v = columnVectorOf(p)
    l = (p - columnStart(v)) // columnSegments(v)
    line = columnLine(v, (p - columnStart(v)) % columnSegments(v))
    return 0 if line == lines else lineLength(line) if l == columnLimbs(v) else segmentOf(finalSpace(line), columnLengthsOf(line), l)

def gramDotRun(s: Nat, u: Nat) -> Nat:
    n = min(s % 1024, u % 1024)
    p = s // 1024
    q = u // 1024
    return sum(triple(columnWords(p + i), unitWords(q + i)) for i in range(n)) + 9895604649984 * (1024 - n)

def gramDot(j: Nat, v: Nat, u: Nat) -> Nat:
    pairs = min(v % 8 - (j - 1), u % 8 - (1 - j))
    n = u // 8 % 1024
    return sum(gramDotRun(columnDir(v // 8192 + (j - 1) * n + k), unitDir(u // 8192 + (1 - j) * n + k)) for k in range(pairs * n)) + 144115188075855872 - 10133099161583616 * pairs * n

# To first order, the triangular factor of A is the upper half of its Gram matrix.
triangularFirst = lineStart(31104)
triangularLast = lineStart(41472)
triangularFrom = rowStart(triangularFirst)

@table(rowStart(triangularLast) - triangularFrom)
def triangular(k: Nat) -> Nat:
    line = rowOf(triangularFrom + k)
    b = view(line) // 2
    i = line - lineStart(2 * b)
    j = (triangularFrom + k - rowStart(line)) % lineLength(line)
    part = (triangularFrom + k - rowStart(line)) // lineLength(line)
    o = codedFirst(b % 72)
    e = codedExpo(o + i) + 36
    def term(l: Nat) -> Nat:
        return gramDot(l, columnVector(o + i), unitVector(o + j)) + 144115188075855872 + (two(e - 21 * l) if i == j and l == min(6, e // 21) else 0)
    return 0 if j < i else combine(term(0), term(1), term(2), term(3), term(4), term(5), term(6), 1554 if i == j else 0, part)

def triangularDigit(line: Nat, j: Nat, l: Nat) -> Nat:
    w = place(line, j)
    lo = triangular(w // 4096 - triangularFrom)
    hi = extend(lo) if w % 4096 == 0 else triangular(w // 4096 + w % 4096 - triangularFrom)
    return lineDigit(lo, hi, line, j, l) if 0 == 0 else plainDigit(lo, hi, l)

def triangularScan(line: Nat, j: Nat, left: Nat) -> Nat:
    return (0 if j == 0 or left == 0 else (j + 2) // 3 + 1024 * triangularScan(line, j, left - 1) if 6 < triangularDigit(line, j - 1, 6) + left else
            triangularScan(line, j - 1, left))

@table(triangularLast - triangularFirst)
def triangularLengths(i: Nat) -> Nat:
    line = triangularFirst + i
    return triangularScan(line, lineLength(line), 6) if 0 == 0 else 0

def triangularLengthsOf(line: Nat) -> Nat:
    return 0 if line == lines else triangularLengths(line - triangularFirst)

@table(space(triangularLast) - space(triangularFirst))
def triangularWords(i: Nat) -> Nat:
    p = space(triangularFirst) + i
    line = spaceLine(p)
    w = spot(triangularLengths(line - triangularFirst), p - space(line), 6)
    j = 3 * (w // 8)
    l = w % 8
    n = lineLength(line)
    return 0 if l == 6 else triangularDigit(line, j, l) + 2097152 * ((triangularDigit(line, j + 1, l) if j + 1 < n else 1048576) + 2097152 * (triangularDigit(line, j + 2, l) if j + 2 < n else 1048576))

def hopDot0Run(s: Nat, u: Nat) -> Nat:
    n = min(s % 1024, u % 1024)
    p = s // 1024
    q = u // 1024
    return sum(triple(unitWords(p + i), unitWords(q + i)) for i in range(n)) + 9895604649984 * (1024 - n)

def hopDot0(j: Nat, p: Nat, m: Nat, q: Nat, n: Nat) -> Nat:
    pairs = min(digitsIn(m) - (j - 1), digitsIn(n) - (1 - j))
    return 144115188075855872 if pairs == 0 else sum(hopDot0Run(segmentOf(p, m, l + (j - 1)), segmentOf(q, n, l + (1 - j))) for l in range(pairs)) + 144115188075855872 - 10133099161583616 * pairs

# The state after a hop: Y[a, n, b] = sum of M[c, a] A[b, c].
hopped0First = lineStart(41472)
hopped0Last = lineStart(787968)
hopped0From = rowStart(hopped0First)

@table(rowStart(hopped0Last) - hopped0From)
def hopped0(k: Nat) -> Nat:
    line = rowOf(hopped0From + k)
    b = view(line) // 2
    i = line - lineStart(2 * b)
    j = (hopped0From + k - rowStart(line)) % lineLength(line)
    part = (hopped0From + k - rowStart(line)) // lineLength(line)
    N = b // 72 % 72 + b % 72
    a1 = lineIn(2 * blockM(0, N, rowSector(b)) + 1, i)
    b1 = lineIn(432 * (b // 72 % 72) + 2 * N, j)
    p1 = space(a1) - 0
    q1 = space(b1)
    m1 = unitLengthsOf(a1)
    n1 = unitLengthsOf(b1)
    def term(l: Nat) -> Nat:
        return 288230376151711744 if l == 0 and 700 < noiseLevel(0 + N + rowSector(b)) else hopDot0(l, p1, m1, q1, n1) + 144115188075855872
    return combine(term(0), term(1), term(2), term(3), term(4), term(5), term(6), 0, part)

def hoppedAt0(line: Nat, j: Nat, part: Nat) -> Nat:
    p = rowStart(line) + j
    lo = hopped0(p - hopped0From)
    return lo if part == 0 else hopped0(p + lineLength(line) - hopped0From) if p + lineLength(line) < rowStart(line + 1) else extend(lo)

# The centre tensor: C = 16 resolvent (Y + its mirror image).
centre0First = lineStart(787968)
centre0Last = lineStart(1534464)
centre0From = rowStart(centre0First)

@table(rowStart(centre0Last) - centre0From)
def centre0(k: Nat) -> Nat:
    line = rowOf(centre0From + k)
    b = view(line) // 2
    i = line - lineStart(2 * b)
    j = (centre0From + k - rowStart(line)) % lineLength(line)
    part = (centre0From + k - rowStart(line)) // lineLength(line)
    n = b // 72 % 72
    s = min(71, rowSector(b) + b % 72)
    b1 = blockY(0, rowSector(b), 0, b % 72)
    b2 = blockY(0, b % 72, 0, rowSector(b))
    n1 = depth(b1, i, j, 72)
    n2 = depth(b2, j, i, 72)
    count = max(n1, n2)
    big = 1 if i < high(2 * b1) and j < high(2 * b1 + 1) or j < high(2 * b2) and i < high(2 * b2 + 1) else 0
    @table(1 + big, count)
    def source(w: Nat, m: Nat) -> Nat:
        x = hoppedAt0(lineStart(2 * (b1 + 72 * m)) + i, j, 0) if m < n1 else 0
        y = hoppedAt0(lineStart(2 * (b2 + 72 * m)) + j, i, 0) if m < n2 else 0
        return biased((x + y) % 9223372036854775808, 0 if w == 0 else ((hoppedAt0(lineStart(2 * (b1 + 72 * m)) + i, j, 1) if m < n1 else 0)
                      + (hoppedAt0(lineStart(2 * (b2 + 72 * m)) + j, i, 1) if m < n2 else 0) + (x + y) // 9223372036854775808) % 9223372036854775808, w)
    most = 6 if big == 1 else digitsIn(sum(spread(source(0, m)) for m in range(count)))
    def product(m: Nat, l: Nat, r: Nat) -> Nat:
        x = third(green(72 * (72 * (2 * s + l // 3) + n) + m), 2 - l % 3)
        return x * third(source(r // 3, m), r % 3) + 1048576 * (4194304 - x)
    def term(t: Nat) -> Nat:
        pairs = min(most, 5) if t == 0 else most - (t - 1)
        return 288230376151711744 + sum(product(m, l + (1 - t), l + (t - 1)) for l in range(pairs) for m in range(count)) - 4398046511104 * pairs * count
    return combine(term(0), term(1), term(2), term(3), term(4), term(5), term(6), 1533, part)

def centre0Digit(line: Nat, j: Nat, l: Nat) -> Nat:
    w = place(line, j)
    lo = centre0(w // 4096 - centre0From)
    hi = extend(lo) if w % 4096 == 0 else centre0(w // 4096 + w % 4096 - centre0From)
    return plainDigit(lo, hi, l)

def centre0Scan(line: Nat, j: Nat, left: Nat) -> Nat:
    return (0 if j == 0 or left == 0 else (j + 2) // 3 + 1024 * centre0Scan(line, j, left - 1) if 6 < centre0Digit(line, j - 1, 6) + left else
            centre0Scan(line, j - 1, left))

@table(centre0Last - centre0First)
def centre0Lengths(i: Nat) -> Nat:
    line = centre0First + i
    return centre0Scan(line, lineLength(line), 6) if 0 == 0 else 0

def centre0LengthsOf(line: Nat) -> Nat:
    return 0 if line == lines else centre0Lengths(line - centre0First)

@table(space(centre0Last) - space(centre0First))
def centre0Words(i: Nat) -> Nat:
    p = space(centre0First) + i
    line = spaceLine(p)
    w = spot(centre0Lengths(line - centre0First), p - space(line), 6)
    j = 3 * (w // 8)
    l = w % 8
    n = lineLength(line)
    return 0 if l == 6 else centre0Digit(line, j, l) + 2097152 * ((centre0Digit(line, j + 1, l) if j + 1 < n else 1048576) + 2097152 * (centre0Digit(line, j + 2, l) if j + 2 < n else 1048576))

def centre0Segments(v: Nat) -> Nat:
    return v % 72 + 1

def centre0Line(v: Nat, k: Nat) -> Nat:
    return lineX(0, 0, v // 72, v % 72, k)

@table(72 * codedFirst(72))
def centre0Limbs(v: Nat) -> Nat:
    return digitsIn(sum(0 if centre0Line(v, k) == lines else two(10 * (digitsIn(centre0LengthsOf(centre0Line(v, k))) - 1)) for k in range(centre0Segments(v))))

def centre0VectorSize(v: Nat) -> Nat:
    return 0 if centre0Limbs(v) == 0 else (centre0Limbs(v)) * centre0Segments(v)

@table(72 * codedFirst(72) + 1)
def centre0Start(i: Nat) -> Nat:
    return 0 if i == 0 else centre0Start(i - 1) + centre0VectorSize(i - 1)

def centre0VectorOfSearch(p: Nat, i: Nat, n: Nat) -> Nat:
    return i if n < 2 else centre0VectorOfSearch(p, i + n // 2, n - n // 2) if centre0Start(i + n // 2) <= p else centre0VectorOfSearch(p, i, n // 2)

@table(centre0Start(72 * codedFirst(72)) // 32 + 2)
def centre0VectorOfHint(k: Nat) -> Nat:
    return centre0VectorOfSearch(32 * k, 0, 72 * codedFirst(72))

def centre0VectorOf(p: Nat) -> Nat:
    i = centre0VectorOfHint(p // 32)
    return centre0VectorOfSearch(p, i, centre0VectorOfHint(p // 32 + 1) + 1 - i)

def centre0Vector(v: Nat) -> Nat:
    return (centre0Start(v) * 1024 + centre0Segments(v)) * 8 + centre0Limbs(v)

@table(centre0Start(72 * codedFirst(72)))
def centre0Dir(p: Nat) -> Nat:
    v = centre0VectorOf(p)
    l = (p - centre0Start(v)) // centre0Segments(v)
    line = centre0Line(v, (p - centre0Start(v)) % centre0Segments(v))
    return 0 if line == lines else lineLength(line) if l == centre0Limbs(v) else segmentOf(space(line) - space(centre0First), centre0LengthsOf(line), l)

def project0Run(s: Nat, u: Nat) -> Nat:
    n = min(s % 1024, u % 1024)
    p = s // 1024
    q = u // 1024
    return sum(triple(centre0Words(p + i), unitWords(q + i)) for i in range(n)) + 9895604649984 * (1024 - n)

def project0(j: Nat, v: Nat, u: Nat) -> Nat:
    pairs = min(v % 8 - (j - 1), u % 8 - (1 - j))
    n = u // 8 % 1024
    return sum(project0Run(centre0Dir(v // 8192 + (j - 1) * n + k), unitDir(u // 8192 + (1 - j) * n + k)) for k in range(pairs * n)) + 144115188075855872 - 10133099161583616 * pairs * n

def oldDot0Run(s: Nat, u: Nat) -> Nat:
    n = min(s % 1024, u % 1024)
    p = s // 1024
    q = u // 1024
    return sum(triple(unitWords(p + i), triangularWords(q + i)) for i in range(n)) + 9895604649984 * (1024 - n)

def oldDot0(j: Nat, p: Nat, m: Nat, q: Nat, n: Nat) -> Nat:
    pairs = min(digitsIn(m) - (j - 1), digitsIn(n) - (1 - j))
    return 144115188075855872 if pairs == 0 else sum(oldDot0Run(segmentOf(p, m, l + (j - 1)), segmentOf(q, n, l + (1 - j))) for l in range(pairs)) + 144115188075855872 - 10133099161583616 * pairs

# One step of the Schroedinger equation, which damps the noise in M.
change0First = lineStart(1534464)
change0Last = lineStart(1544832)
change0From = rowStart(change0First)

@table(rowStart(change0Last) - change0From)
def change0(k: Nat) -> Nat:
    line = rowOf(change0From + k)
    b = view(line) // 2
    i = line - lineStart(2 * b)
    j = (change0From + k - rowStart(line)) % lineLength(line)
    part = (change0From + k - rowStart(line)) // lineLength(line)
    v = centre0Vector(72 * (codedFirst(rowSector(b)) + i) + b % 72)
    u = unitVector(codedFirst(b % 72) + j)
    a1 = lineIn(2 * blockM(0, rowSector(b), b % 72), i)
    b1 = lineIn(31105 + 146 * (b % 72), j)
    p1 = space(a1) - 0
    q1 = space(b1) - space(triangularFirst)
    m1 = unitLengthsOf(a1)
    n1 = triangularLengthsOf(b1)
    def term(l: Nat) -> Nat:
        return (144115188075855872 if l == 0 and 50 < noiseLevel(216 + b % 72 + rowSector(b)) else project0(l, v, u)) + 2449958197289549824 - 16 * oldDot0(l, p1, m1, q1, n1)
    return 0 if part == 1 else (combine(term(0), term(1), term(2), term(3), term(4), term(5), term(6), 1575, 0) + 1099511627776) % 2199023255552

matrix1First = lineStart(1534464)
matrix1Last = lineStart(1544832)
matrix1From = rowStart(matrix1First)

@table(rowStart(matrix1Last) - matrix1From)
def matrix1(k: Nat) -> Nat:
    line = rowOf(matrix1From + k)
    b = view(line) // 2
    i = line - lineStart(2 * b)
    j = (matrix1From + k - rowStart(line)) % lineLength(line)
    part = (matrix1From + k - rowStart(line)) // lineLength(line)
    other = blockM(1, b % 72, rowSector(b))
    mirrored = change0(rowStart(lineStart(2 * other) + j) + i - change0From) if inside(other, j, i) == 1 else 1099511627776
    e = echo(rowSector(b) + b % 72)
    x = (change0(k - part * lineLength(line)) + (e * mirrored + 2048) // 4096 + (9223370937343148032 - 268435456 * e)) % 9223372036854775808
    old = blockM(0, rowSector(b), b % 72)
    w = place(lineStart(2 * old) + i, j) if inside(old, i, j) == 1 else 0
    lo = 0 if w == 0 else anyLevel(w // 4096)
    hi = extend(lo) if w % 4096 == 0 else anyLevel(w // 4096 + w % 4096)
    return (lo + x if part == 0 else hi + extend(x) + (lo + x) // 9223372036854775808) % 9223372036854775808

def matrix1Digit(line: Nat, j: Nat, l: Nat) -> Nat:
    w = place(line, j)
    lo = matrix1(w // 4096 - matrix1From)
    hi = extend(lo) if w % 4096 == 0 else matrix1(w // 4096 + w % 4096 - matrix1From)
    return plainDigit(lo, hi, l)

def matrix1Scan(line: Nat, j: Nat, left: Nat) -> Nat:
    return (0 if j == 0 or left == 0 else (j + 2) // 3 + 1024 * matrix1Scan(line, j, left - 1) if 6 < matrix1Digit(line, j - 1, 6) + left else
            matrix1Scan(line, j - 1, left))

@table(matrix1Last - matrix1First)
def matrix1Lengths(i: Nat) -> Nat:
    line = matrix1First + i
    return matrix1Scan(line, lineLength(line), 6) if 0 == 0 else 0

def matrix1LengthsOf(line: Nat) -> Nat:
    return 0 if line == lines else matrix1Lengths(line - matrix1First)

@table(space(matrix1Last) - space(matrix1First))
def matrix1Words(i: Nat) -> Nat:
    p = space(matrix1First) + i
    line = spaceLine(p)
    w = spot(matrix1Lengths(line - matrix1First), p - space(line), 6)
    j = 3 * (w // 8)
    l = w % 8
    n = lineLength(line)
    return 0 if l == 6 else matrix1Digit(line, j, l) + 2097152 * ((matrix1Digit(line, j + 1, l) if j + 1 < n else 1048576) + 2097152 * (matrix1Digit(line, j + 2, l) if j + 2 < n else 1048576))

def hopDot1Run(s: Nat, u: Nat) -> Nat:
    n = min(s % 1024, u % 1024)
    p = s // 1024
    q = u // 1024
    return sum(triple(matrix1Words(p + i), unitWords(q + i)) for i in range(n)) + 9895604649984 * (1024 - n)

# Left out here: 144 repetitive lines, which define hopDot1, hopped1, hoppedAt1, centre1, centre1Digit, centre1Scan, centre1Lengths, centre1LengthsOf, centre1Words, centre1Segments, centre1Line, centre1Limbs and more.

def oldDot1Run(s: Nat, u: Nat) -> Nat:
    n = min(s % 1024, u % 1024)
    p = s // 1024
    q = u // 1024
    return sum(triple(matrix1Words(p + i), triangularWords(q + i)) for i in range(n)) + 9895604649984 * (1024 - n)

# Left out here: 383 repetitive lines, which define oldDot1, change1, matrix2, matrix2Digit, matrix2Scan, matrix2Lengths, matrix2LengthsOf, matrix2Words, hopDot2Run, hopDot2, hopped2, hoppedAt2 and more.

def anyBlock(p: Nat) -> Nat:
    return anyLevel(p) if p < hopped3From else hopped3(p - hopped3From) if p < centre3From else centre3(p - centre3From)

def finalDigit(line: Nat, j: Nat, l: Nat) -> Nat:
    w = place(line, j)
    lo = anyBlock(w // 4096)
    hi = extend(lo) if w % 4096 == 0 else anyBlock(w // 4096 + w % 4096)
    return plainDigit(lo, hi, l)

def finalScan(line: Nat, j: Nat, left: Nat) -> Nat:
    return (0 if j == 0 or left == 0 else (j + 2) // 3 + 1024 * finalScan(line, j, left - 1) if 6 < finalDigit(line, j - 1, 6) + left else
            finalScan(line, j - 1, left))

@table(lines - 0)
def finalLengths(i: Nat) -> Nat:
    line = 0 + i
    return finalScan(line, lineLength(line), 6) if 0 < finalSize(line) else 0

def finalLengthsOf(line: Nat) -> Nat:
    return 0 if line == lines else finalLengths(line - 0)

def finalWords(i: Nat) -> Nat:
    p = finalSpace(0) + i
    line = finalSpaceLine(p)
    w = spot(finalLengths(line - 0), p - finalSpace(line), 6)
    j = 3 * (w // 8)
    l = w % 8
    n = lineLength(line)
    return 0 if l == 6 else finalDigit(line, j, l) + 2097152 * ((finalDigit(line, j + 1, l) if j + 1 < n else 1048576) + 2097152 * (finalDigit(line, j + 2, l) if j + 2 < n else 1048576))

@table(0 + finalSpace(lines) - finalSpace(0))
def word(i: Nat) -> Nat:
    return rawWord(i) if i < 0 else finalWords(i - 0)

# Vector 3 (S i + N) + y is a row of C (y = 0) or of Y (y = 1), or for N = 0 a column of A (y = 2).
def finalSegments(v: Nat) -> Nat:
    return v // 3 % 72 + 1 if v % 3 < 2 else codedSectorHint(v // 216) + 1 if v // 3 % 72 == 0 else 0

def finalLine(v: Nat, k: Nat) -> Nat:
    return lineA(v // 216, k) if v % 3 == 2 else lineX(3, v % 3, v // 216, v // 3 % 72, k)

@table(216 * codedFirst(72))
def finalLimbs(v: Nat) -> Nat:
    return digitsIn(sum(0 if finalLine(v, k) == lines else two(10 * (digitsIn(finalLengthsOf(finalLine(v, k))) - 1)) for k in range(finalSegments(v))))

def finalVectorSize(v: Nat) -> Nat:
    return 0 if finalLimbs(v) == 0 else (finalLimbs(v) + 1) * finalSegments(v)

@table(216 * codedFirst(72) + 1)
def finalStart(i: Nat) -> Nat:
    return 0 if i == 0 else finalStart(i - 1) + finalVectorSize(i - 1)

def finalVectorOfSearch(p: Nat, i: Nat, n: Nat) -> Nat:
    return i if n < 2 else finalVectorOfSearch(p, i + n // 2, n - n // 2) if finalStart(i + n // 2) <= p else finalVectorOfSearch(p, i, n // 2)

@table(finalStart(216 * codedFirst(72)) // 32 + 2)
def finalVectorOfHint(k: Nat) -> Nat:
    return finalVectorOfSearch(32 * k, 0, 216 * codedFirst(72))

def finalVectorOf(p: Nat) -> Nat:
    i = finalVectorOfHint(p // 32)
    return finalVectorOfSearch(p, i, finalVectorOfHint(p // 32 + 1) + 1 - i)

def finalVector(v: Nat) -> Nat:
    return (finalStart(v) * 1024 + finalSegments(v)) * 8 + finalLimbs(v)


def finalDir(p: Nat) -> Nat:
    v = finalVectorOf(p)
    l = (p - finalStart(v)) // finalSegments(v)
    line = finalLine(v, (p - finalStart(v)) % finalSegments(v))
    return 0 if line == lines else lineLength(line) if l == finalLimbs(v) else segmentOf(0 + finalSpace(line), finalLengthsOf(line), l)

def codedKept(Na: Nat, a: Nat, N: Nat) -> Nat:
    return max(rowLength(3022272 + 72 * Na + N, a), columnLength(3022272 + 72 * N + Na, a))

@table(72)
def sectorSize(k: Nat) -> Nat:
    return rawDim(k) if k < 0 else codedDim(k % 72)

@table(72 + 1)
def sectorStart(i: Nat) -> Nat:
    return 0 if i == 0 else sectorStart(i - 1) + sectorSize(i - 1)

def sectorOfSearch(p: Nat, i: Nat, n: Nat) -> Nat:
    return i if n < 2 else sectorOfSearch(p, i + n // 2, n - n // 2) if sectorStart(i + n // 2) <= p else sectorOfSearch(p, i, n // 2)

@table(sectorStart(72) // 1 + 2)
def sectorOfHint(k: Nat) -> Nat:
    return sectorOfSearch(1 * k, 0, 72)

def sectorOf(p: Nat) -> Nat:
    i = sectorOfHint(p // 1)
    return sectorOfSearch(p, i, sectorOfHint(p // 1 + 1) + 1 - i)

states = sectorStart(72)
rawStates = sectorStart(0)

def sectors(t: Nat) -> Nat:
    return 72

def dim(t: Nat, N: Nat) -> Nat:
    return sectorSize(72 * t + N)

def first(t: Nat, N: Nat) -> Nat:
    return sectorStart(72 * t + N)

def stateT(i: Nat) -> Nat:
    return sectorOfHint(i) // 72

def stateN(i: Nat) -> Nat:
    return sectorOfHint(i) % 72

@table(states)
def stateC(i: Nat) -> Nat:
    return i - sectorStart(sectorOfHint(i))

def exponent(i: Nat) -> Nat:
    return rawExpo(i) if i < rawStates else codedExpo(i - rawStates)

def large(z: Nat, i: Nat, j: Nat) -> Real:
    e = exponent(i - j)
    r = 21 * z + 19
    return 0 if z == 3 or i < rawStates else real(2) ** rounding / real(2) ** (max(e + min(e, r), r) + min(exponent(i), r))

@table(0 + finalStart(216 * codedFirst(72)))
def directory(p: Nat) -> Nat:
    return rawDir(p) if p < 0 else finalDir(p - 0)

@table(216 * states)
def vector(k: Nat) -> Nat:
    v = k - 216 * rawStates
    return rawVec(k) if k < 216 * rawStates else 0 + finalVector(v)

def limbs(v: Nat) -> Nat:
    return v % 8

def segment(v: Nat, l: Nat, k: Nat) -> Nat:
    return directory(v // 8192 + l * (v // 8 % 1024) + k)

def vecC(t: Nat, y: Nat, Na: Nat, a: Nat, N: Nat) -> Nat:
    return vector(3 * (72 * (first(t, Na) + a) + N) + y)

def vecA(t: Nat, N: Nat, c: Nat) -> Nat:
    return vecC(t, 2, N, c, 0)

def grade(t: Nat, y: Nat, Na: Nat, a: Nat, N: Nat) -> Nat:
    return min(limbs(vecC(t, y, Na, a, N)) - 1, 3)

def width(t: Nat, Na: Nat, a: Nat, n: Nat, Nb: Nat) -> Nat:
    v = vecC(t, 0, Na, a, n + Nb) if n + Nb < 72 else 0
    return 0 if limbs(v) == 0 else segment(v, limbs(v), Nb)

@table(72 * states)
def keptRow(k: Nat) -> Nat:
    return rawKept(k) if k < 72 * rawStates else codedKept(stateN(k // 72), stateC(k // 72), k % 72)

@table(72 * states + 1)
def cellStart(i: Nat) -> Nat:
    return 0 if i == 0 else cellStart(i - 1) + keptRow(i - 1)

def cellRowSearch(p: Nat, i: Nat, n: Nat) -> Nat:
    return i if n < 2 else cellRowSearch(p, i + n // 2, n - n // 2) if cellStart(i + n // 2) <= p else cellRowSearch(p, i, n // 2)

@table(cellStart(72 * states) // 32 + 2)
def cellRowHint(k: Nat) -> Nat:
    return cellRowSearch(32 * k, 0, 72 * states)

def cellRow(p: Nat) -> Nat:
    i = cellRowHint(p // 32)
    return cellRowSearch(p, i, cellRowHint(p // 32 + 1) + 1 - i)

cells = cellStart(72 * states)

def kept(t: Nat, Na: Nat, a: Nat, N: Nat) -> Nat:
    return keptRow(72 * (first(t, Na) + a) + N)

def cell(t: Nat, Na: Nat, a: Nat, N: Nat) -> Nat:
    return cellStart(72 * (first(t, Na) + a) + N)

def cellState(p: Nat) -> Nat:
    return cellRow(p) // 72

def cellN(p: Nat) -> Nat:
    return cellRow(p) % 72

def cellC(p: Nat) -> Nat:
    return p - cellStart(cellRow(p))

def gapUsed(N: Nat) -> Real:
    return floorAt(N) - (lowerBound + slack)

# ---------- Facts, part 2: the trial states ----------
# Two weights on the phonon number: one, and the inverse gap.
@table(2, 3 * S + 2)
def wt(j: Nat, N: Nat) -> Real:
    return 1 if j == 0 else 0 if N + pin == 0 else 1 / gapUsed(N)

# An integer vector v has limbs(v) digits in base 2^21. Each digit has one segment of words for each sector,
# and each word holds three entries, offset by 2^20.
@table(16)
def radix(l: Nat) -> Real:
    return real(2097152) ** l

offset = real(1048576)

def digit(w: Nat, r: Nat) -> Nat:
    return (w if r == 0 else w // 2097152 if r == 1 else w // 4398046511104) % 2097152

def limb(s: Nat, b: Nat) -> Real:
    return digit(word(s // 1024 + b // 3), b % 3) - offset if b // 3 < s % 1024 else 0

def val(v: Nat, k: Nat, b: Nat) -> Real:
    return sum(radix(l) * limb(segment(v, l, k), b) for l in range(limbs(v)))

def wordDot(x: Nat, y: Nat) -> Nat:
    x0 = x % 2097152
    x1 = x // 2097152 % 2097152
    x2 = x // 4398046511104 % 2097152
    y0 = y % 2097152
    y1 = y // 2097152 % 2097152
    y2 = y // 4398046511104 % 2097152
    return x0 * y0 + x1 * y1 + x2 * y2 + 1048576 * (12582912 - (x0 + x1 + x2 + y0 + y1 + y2))

def segmentDot(s: Nat, u: Nat) -> Nat:
    n = min(s % 1024, u % 1024)
    p = s // 1024
    q = u // 1024
    return sum(wordDot(word(p + i), word(q + i)) for i in range(n)) + 9895604649984 * (1024 - n)

def dot(v: Nat, u: Nat, k0: Nat, n: Nat) -> Real:
    return sum(radix(l + m) * (real(sum(segmentDot(segment(v, l, k0 + k), segment(u, m, k0 + k)) for k in range(n))) - 10133099161583616 * n)
               for l in range(limbs(v)) for m in range(limbs(u)))

# This is zero only if the entries from w on vanish.
def excess(v: Nat, k: Nat, w: Nat) -> Real:
    return sum(3 * (segment(v, l, k) % 1024) - (w + 2) for l in range(limbs(v))) + abs(val(v, k, w)) + abs(val(v, k, w + 1))

# Trial state t has dim(t, N) half-chain states with N phonons. They come from the columns vecA by Gram-Schmidt.
def gram(i: Nat, j: Nat) -> Real:
    return dot(vecA(stateT(i), stateN(i), stateC(i)), vecA(stateT(i), stateN(i), j), 0, stateN(i) + 1) if j <= stateC(i) else 0

# The factorization, and the inverse of its triangle, go in eight panels, so that most of the work runs on all cores.
# Within a panel, sums are cut into parts of seven terms, which start no threads.
panel = (widest + 7) // 8

@table(states, panel)
def ldlHead0(i: Nat, r: Nat) -> Real:
    return (0 if stateC(i) < 0 * panel + r else gram(i, 0 * panel + r))

@table(states, panel, 2)
def ldl0(i: Nat, r: Nat, s: Nat) -> Real:
    return (0 if stateC(i) < 0 * panel + r else
            ldlHead0(i, r) - sum(ldl0(i, 49 * p + (7 * m + k), 0) * ldl0(i - stateC(i) + (0 * panel + r), 49 * p + (7 * m + k), 1) if 49 * p + (7 * m + k) < r else 0
                for p in range((r + 48) // 49) for m in range((min(49, r - 49 * p) + 6) // 7) for k in range(min(7, min(49, r - 49 * p) - 7 * m))) if s == 0 else
            ldl0(i, r, 0) / ldl0(i - stateC(i) + (0 * panel + r), r, 0))

@table(states, panel)
def ldlHead1(i: Nat, r: Nat) -> Real:
    return (0 if stateC(i) < 1 * panel + r else gram(i, 1 * panel + r)
            - sum(ldl0(i, k, 0) * ldl0(i - stateC(i) + (1 * panel + r), k, 1) for k in range(panel)))

# Left out here: 100 repetitive lines, which define ldl1, ldlHead2, ldl2, ldlHead3, ldl3, ldlHead4, ldl4, ldlHead5, ldl5, ldlHead6, ldl6, ldlHead7 and more.

def ldlPanel(q: Nat, i: Nat, r: Nat, s: Nat) -> Real:
    return ldl0(i, r, s) if q == 0 else ldl1(i, r, s) if q == 1 else ldl2(i, r, s) if q == 2 else ldl3(i, r, s) if q == 3 else ldl4(i, r, s) if q == 4 else ldl5(i, r, s) if q == 5 else ldl6(i, r, s) if q == 6 else ldl7(i, r, s) if q == 7 else 0

def ldl(i: Nat, j: Nat, s: Nat) -> Real:
    return ldlPanel(j // panel, i, j % panel, s)

@table(states, widest)
def multiplier(i: Nat, j: Nat) -> Real:
    return ldl(i, j, 1)

@table(states, panel)
def inverseHead0(i: Nat, r: Nat) -> Real:
    return (0 if dim(stateT(i), stateN(i)) <= stateC(i) + (0 * panel + r) else real(0))

@table(states, panel)
def inverse0(i: Nat, r: Nat) -> Real:
    return (1 if 0 * panel + r == 0 else 0 if dim(stateT(i), stateN(i)) <= stateC(i) + (0 * panel + r) else
            inverseHead0(i, r) - sum(multiplier(i + (0 * panel + r), stateC(i) + (0 * panel + (49 * p + (7 * m + k)))) * inverse0(i, 49 * p + (7 * m + k)) if 49 * p + (7 * m + k) < r else 0
                for p in range((r + 48) // 49) for m in range((min(49, r - 49 * p) + 6) // 7) for k in range(min(7, min(49, r - 49 * p) - 7 * m))))

@table(states, panel)
def inverseHead1(i: Nat, r: Nat) -> Real:
    return (0 if dim(stateT(i), stateN(i)) <= stateC(i) + (1 * panel + r) else real(0)
            - sum(multiplier(i + (1 * panel + r), stateC(i) + (0 * panel + k)) * inverse0(i, k) for k in range(panel)))

# Left out here: 93 repetitive lines, which define inverse1, inverseHead2, inverse2, inverseHead3, inverse3, inverseHead4, inverse4, inverseHead5, inverse5, inverseHead6, inverse6, inverseHead7 and more.

def inversePanel(q: Nat, i: Nat, r: Nat) -> Real:
    return inverse0(i, r) if q == 0 else inverse1(i, r) if q == 1 else inverse2(i, r) if q == 2 else inverse3(i, r) if q == 3 else inverse4(i, r) if q == 4 else inverse5(i, r) if q == 5 else inverse6(i, r) if q == 6 else inverse7(i, r) if q == 7 else 0

def inverse(i: Nat, j: Nat) -> Real:
    return inversePanel(j // panel, i, j % panel)

# Adding and subtracting a large number changes nothing, but gives a wider ball with a shorter midpoint.
@table(4, states, widest)
def mixing(z: Nat, i: Nat, j: Nat) -> Real:
    return inverse(i - j, j) / sqrt(ldl(i, stateC(i), 0)) + large(z, i, j) - large(z, i, j) if j <= stateC(i) else 0

# The centre tensor (y = 0), and its image under a hop, divided by yScale (y = 1).
def vecX(t: Nat, y: Nat, Na: Nat, a: Nat, N: Nat) -> Nat:
    return vecC(t, y, Na, a, N) if N < sectors(t) else 0

def entry(t: Nat, y: Nat, Na: Nat, a: Nat, n: Nat, Nb: Nat, b: Nat) -> Real:
    return val(vecX(t, y, Na, a, n + Nb), Nb, b)

def overlap(t: Nat, y: Nat, Na: Nat, a: Nat, N: Nat, c: Nat) -> Real:
    return dot(vecX(t, y, Na, a, N), vecA(t, N, c), 0, N + 1)

assert limbs(0) == 0 and all((dim(t, 0) <= 1 and all(dim(t, N) <= 8 * panel for N in range(sectors(t)))) and all(
    stateT(first(t, N) + c) == t and stateN(first(t, N) + c) == N and stateC(first(t, N) + c) == c
    and 0 < ldl(first(t, N) + c, c, 0) and all(excess(vecA(t, N, c), k, dim(t, k)) == 0 for k in range(N + 1))
    for N in range(sectors(t)) for c in range(dim(t, N))) for t in range(trials))

assert all(
    kept(t, Na, a, N) <= dim(t, N) and all(
        a < kept(t, N, c, Na) and cellState(cell(t, Na, a, N) + c) == first(t, Na) + a
        and cellN(cell(t, Na, a, N) + c) == N and cellC(cell(t, Na, a, N) + c) == c
        for c in range(kept(t, Na, a, N)))
    for t in range(trials) for Na in range(sectors(t)) for N in range(sectors(t)) for a in range(dim(t, Na)))

assert all(
    width(t, Na, a, n, Nb) <= dim(t, Nb) and width(t, Na, a, n + 1, Nb) <= width(t, Na, a, n, Nb)
    and all(limbs(vecX(t, y, Na, a, n + Nb)) == 0 or excess(vecX(t, y, Na, a, n + Nb), Nb, width(t, Na, a, n, Nb)) == 0 for y in range(2))
    and all(a < width(t, Nb, b, n, Na) and entry(t, 0, Nb, b, n, Na, a) == entry(t, 0, Na, a, n, Nb, b) for b in range(width(t, Na, a, n, Nb)))
    for t in range(trials) for Na in range(sectors(t)) for Nb in range(sectors(t)) for n in range(sectors(t) + 2) for a in range(dim(t, Na)))

assert all(pin < sectors(t) and 0 < dim(t, 0) and entry(t, 0, 0, 0, pin, 0, 0) != 0 for t in range(trials))

@table(cells)
def rawCell(p: Nat) -> Real:
    return overlap(stateT(cellState(p)), 0, stateN(cellState(p)), stateC(cellState(p)), cellN(p), cellC(p))

@table(cells)
def bondCell(p: Nat) -> Real:
    i = first(stateT(cellState(p)), cellN(p)) + cellC(p)
    z = grade(stateT(cellState(p)), 0, stateN(cellState(p)), stateC(cellState(p)), cellN(p))
    return sum(mixing(z, i, j) * rawCell(p - j) for j in range(cellC(p) + 1))

# The projection of the centre tensor on the products of two half-chain states.
def bond(t: Nat, Na: Nat, a: Nat, N: Nat, c: Nat) -> Real:
    return bondCell(cell(t, Na, a, N) + c)

@table(trials, S, S)
def bondSquares(t: Nat, Na: Nat, N: Nat) -> Real:
    return sum(bond(t, Na, a, N, c) * bond(t, Na, a, N, c) for a in range(dim(t, Na)) for c in range(kept(t, Na, a, N)))

@table(trials, S, S)
def bondHops(t: Nat, Na: Nat, N: Nat) -> Real:
    return sum(bond(t, Na, a, N, c) * bond(t, N, c, Na, a) for a in range(dim(t, Na)) for c in range(kept(t, Na, a, N)))

def imageRow(t: Nat, Na: Nat, a: Nat, N: Nat) -> Real:
    o = first(t, N)
    z = grade(t, 1, Na, a, N)
    @table(kept(t, Na, a, N))
    def row(c: Nat) -> Real:
        return overlap(t, 1, Na, a, N, c)
    return sum(sum(mixing(z, o + c, j) * row(c - j) for j in range(c + 1)) * bond(t, N, c, Na, a) for c in range(kept(t, Na, a, N)))

@table(states)
def imageState(i: Nat) -> Real:
    return sum(wt(1, stateN(i) + N) * imageRow(stateT(i), stateN(i), stateC(i), N) for N in range(sectors(stateT(i))))

def lineDot(t: Nat, y: Nat, Na: Nat, a: Nat, n: Nat, m: Nat, Nb: Nat) -> Real:
    return dot(vecX(t, y, Na, a, n + Nb), vecX(t, y, Na, a, m + Nb), Nb, 1)

# The squared norm of the rest of the projection.
def restRow(t: Nat, Na: Nat, a: Nat, N: Nat) -> Real:
    o = first(t, N)
    z = grade(t, 0, Na, a, N)
    k = kept(t, Na, a, N)
    @table(dim(t, N))
    def row(c: Nat) -> Real:
        return rawCell(cell(t, Na, a, N) + c) if c < k else overlap(t, 0, Na, a, N, c)
    return sum(sum(mixing(z, o + (k + c), j) * row(k + c - j) for j in range(k + c + 1)) ** 2 for c in range(dim(t, N) - k))

# For weak rows, Bessel's inequality is good enough.
def restBound(t: Nat, Na: Nat, a: Nat, N: Nat) -> Real:
    return (restRow(t, Na, a, N) if dim(t, N) < 2 * kept(t, Na, a, N) else
            sum(lineDot(t, 0, Na, a, N - k, N - k, k) for k in range(N + 1)) - sum(bond(t, Na, a, N, c) ** 2 for c in range(kept(t, Na, a, N))))

@table(S, states)
def restState(N: Nat, i: Nat) -> Real:
    return restBound(stateT(i), stateN(i), stateC(i), N)

def restNorm(t: Nat, j: Nat) -> Real:
    return sum(wt(j, Na + N) * restState(N, first(t, Na) + a) for Na in range(sectors(t)) for a in range(dim(t, Na)) for N in range(sectors(t)))

def keptNorm(t: Nat, j: Nat) -> Real:
    return sum(wt(j, Na + N) * bondSquares(t, Na, N) for Na in range(sectors(t)) for N in range(sectors(t)))

def hop(t: Nat, j: Nat) -> Real:
    return sum(wt(j, Na + N) * bondHops(t, Na, N) for Na in range(sectors(t)) for N in range(sectors(t)))

def norm(t: Nat, y: Nat, j: Nat) -> Real:
    return sum(wt(j, Na + n + Nb) * lineDot(t, y, Na, a, n, n, Nb)
               for Na in range(sectors(t)) for a in range(dim(t, Na)) for n in range(sectors(t) + 1) for Nb in range(sectors(t)))

@table(S + 3)
def emission(n: Nat) -> Real:
    return g * sqrt(n)

@table(trials, 3 * S + 2)
def diagonal(t: Nat, N: Nat) -> Real:
    return omega * N - guess(t)

def stayEnergy(t: Nat) -> Real:
    return sum(diagonal(t, Na + n + Nb) * lineDot(t, 0, Na, a, n, n, Nb) - emission(n + 1) * lineDot(t, 0, Na, a, n, n + 1, Nb)
               - emission(n) * lineDot(t, 0, Na, a, n, n - 1, Nb)
               for Na in range(sectors(t)) for a in range(dim(t, Na)) for n in range(sectors(t) + 1) for Nb in range(sectors(t)))

def defect(t: Nat) -> Real:
    return sum(wt(1, Na + n + Nb) * sum(
        (diagonal(t, Na + n + Nb) * entry(t, 0, Na, a, n, Nb, b) - emission(n + 1) * entry(t, 0, Na, a, n + 1, Nb, b)
         - emission(n) * entry(t, 0, Na, a, n - 1, Nb, b) - yScale * (entry(t, 1, Na, a, n, Nb, b) + entry(t, 1, Nb, b, n, Na, a))) ** 2
        for b in range(width(t, Na, a, n - 1, Nb)))
        for Na in range(sectors(t)) for a in range(dim(t, Na)) for n in range(sectors(t) + 1) for Nb in range(sectors(t)))

def image(t: Nat) -> Real:
    return sum(imageState(first(t, Na) + a) for Na in range(sectors(t)) for a in range(dim(t, Na)))

# This mentions itself only so that its entries are computed one at a time, each on all cores.
@table(trials, 5)
def total(t: Nat, k: Nat) -> Real:
    return (norm(t, 0, k) if k < 2 else norm(t, 1, 1) if k == 2 else stayEnergy(t) if k == 3 else defect(t) if k == 4 else total(t, k - 1))

def leak(t: Nat, j: Nat) -> Real:
    return total(t, j) - keptNorm(t, j)

def mismatch(t: Nat) -> Real:
    return yScale ** 2 * total(t, 2) - 2 * (yScale * image(t)) + keptNorm(t, 1)

def residual(t: Nat) -> Real:
    return sqrt((sqrt(total(t, 4)) + 2 * sqrt(mismatch(t)) + 2 * sqrt(restNorm(t, 1))) ** 2 + 2 * leak(t, 1))

def meanEnergy(t: Nat) -> Real:
    return total(t, 3) - 2 * hop(t, 0)

# Where this is positive, Temple's inequality shows that E isn't the ground-state energy.
def margin(t: Nat, E: Real) -> Real:
    return meanEnergy(t) - 2 * restNorm(t, 0) + (guess(t) - E) * total(t, 0) - (residual(t) + abs(guess(t) - E) * sqrt(total(t, 1))) ** 2

# This only prints the numbers behind the last assertion.
@table(trials, 11)
def shown(t: Nat, k: Nat) -> Real:
    return show(meanEnergy(t) / total(t, 0) if k == 0 else sin(meanEnergy(t) / total(t, 0) * 1e46) if k == 1 else cos(meanEnergy(t) / total(t, 0) * 1e46) if k == 2 else residual(t) / sqrt(total(t, 0)) if k == 3 else leak(t, 0) / total(t, 0) if k == 4 else restNorm(t, 0) / total(t, 0) if k == 5 else total(t, 1) / total(t, 0) if k == 6 else hop(t, 0) / total(t, 0) if k == 7 else total(t, 4) / total(t, 0) if k == 8 else mismatch(t) / total(t, 0) if k == 9 else leak(t, 1) / total(t, 0) if k == 10 else shown(t, k - 1))

# ---------- Facts, part 3: the two bounds ----------
assert (0 < trials and 0 < slack and all(lowerBound + slack < energyFloor(N) for N in range(top + 1)) and 0 < margin(0, lowerBound)
        and meanEnergy(0) + 2 * restNorm(0, 0) + (guess(0) - upperBound) * total(0, 0) < 0)
```

The certificate's arrays, by value or by size: rawDim: 0; rawExpo: 0; rawVec: 0; rawKept: 0; rawDir: 0; rawWord: 0; rawGuess = [-2.676255888821507, -2.368781491816629e-17]; hopData: 15 × 55; energyFloor: 55; factor: 1596; freq: 212992; cornerCount: 3027456; down: 264891; across: 264891; high: 6044544; codedDim: 72; codedExpo: 9880; columnStep: 9880; blockStep: 15552; reach: 432; noiseLevel: 864; stream: 8624537; loose: 2692164.

The calls to `show` printed:

```text
[1.081579721334970116159792e-32 +/- 3.19e-57]
[-0.1156010220830464785547563 +/- 5.22e-15]
[-0.9932957282166046849008079 +/- 6.12e-16]
[3.064491682703862880847646e-29 +/- 2.16e-31]
[1.367239806315566198158927e-57 +/- 1.32e-60]
[2.080894088369980438935993e-59 +/- 3.63e-63]
[9.839461278542664304843731 +/- 4.26e-25]
[0.8206000632346070582224030 +/- 2.40e-26]
[7.622497293807678809450110e-60 +/- 2.95e-85]
[5.268425962504257510719216e-59 +/- 2.14e-60]
[2.504662280582094316869281e-58 +/- 3.77e-61]
```

## Proof

Comments that start with `-->` or `/->` are Lean's own output: what is new in the first goal and its hypotheses before the next tactic, apart from very long entries. In them, … is a subterm that hasn't changed since that goal or hypothesis was last shown.

```lean
-- The proof uses nothing about these but what the facts assert.
attribute [local irreducible] Numerics.cap Numerics.top Numerics.far Numerics.hopGuess Numerics.emitGuess Numerics.trials Numerics.word Numerics.segment Numerics.limbs Numerics.vecA Numerics.vecC Numerics.stateT Numerics.stateN Numerics.stateC Numerics.dim Numerics.sectors Numerics.first Numerics.kept Numerics.cell Numerics.cellState Numerics.cellN Numerics.cellC Numerics.panel Numerics.width Numerics.grade Numerics.large Numerics.guess Numerics.yScale

/-! ## Quadratic forms, and the local bound -/

noncomputable section
namespace Holstein
open Finset

abbrev Cfg := ℤ →₀ ℕ
abbrev St := ℤ × Cfg

section
variable {α β : Type*}

def pair (ψ : α →₀ ℝ) (F : α → ℝ) : ℝ := ∑ s ∈ ψ.support, ψ s * F s

lemma hs (ψ : α →₀ ℝ) (F : α → ℝ) : HasSum (fun s => ψ s * F s) (pair ψ F) :=
  hasSum_sum_of_ne_finset_zero (by intro s h; simp at h; /-> s : α;  h : ψ s = 0  ⊢ ψ s * F s = 0 -/ simp [h])

lemma sums_eq {f g : α → ℝ} {a b : ℝ} (hf : HasSum f a) (hg : HasSum g b)
    (h : ∀ s, f s = g s) : a = b := by
  obtain rfl : f = g := funext h
  exact hf.unique hg

lemma sums_le {f g : α → ℝ} {a b : ℝ} (hf : HasSum f a) (hg : HasSum g b)
    (h : ∀ s, f s ≤ g s) : a ≤ b := hasSum_le h hf hg

lemma reindex {f : α → ℝ} {a : ℝ} (hf : HasSum f a) (σ : β → α) (τ : α → β)
    (h1 : ∀ s, τ (σ s) = s) (h2 : ∀ s, f s ≠ 0 → σ (τ s) = s) :
    HasSum (fun s => f (σ s)) a := by
  refine ((Function.LeftInverse.injective h1).hasSum_iff (f := f) fun s hn => ?_).2 hf
  --> s : α;  hn : s ∉ Set.range σ  ⊢ f s = 0
  by_contra h
  --> h : ¬f s = 0  ⊢ False
  exact hn ⟨_, h2 s h⟩

lemma exists_fs (ψ : α →₀ ℝ) (σ : β → α) (hσ : Function.Injective σ) (w : β → ℝ) :
    ∃ χ : β →₀ ℝ, ∀ s, χ s = w s * ψ (σ s) :=
  ⟨Finsupp.onFinset (ψ.support.preimage σ hσ.injOn) (fun s => w s * ψ (σ s))
    (by intro s h; simpa using right_ne_zero_of_mul h), fun _ => rfl⟩

lemma pair_self_nonneg (ψ : α →₀ ℝ) : 0 ≤ pair ψ ψ :=
  sum_nonneg fun _ _ => mul_self_nonneg _

lemma pair_comm (ψ χ : α →₀ ℝ) : pair ψ χ = pair χ ψ :=
  sums_eq (hs _ _) (hs _ _) fun _ => mul_comm _ _
end

def deg (n : Cfg) : ℕ := Finsupp.degree n
/-- Adds a phonon at `y`. -/
def ad (y : ℤ) (n : Cfg) : Cfg := n + Finsupp.single y 1
/-- Removes a phonon at `y`. -/
def rm (y : ℤ) (n : Cfg) : Cfg := n - Finsupp.single y 1

lemma ad_apply (y x : ℤ) (n : Cfg) : ad y n x = n x + if y = x then 1 else 0 := by
  simp [ad, Finsupp.single_apply]
lemma rm_apply (y x : ℤ) (n : Cfg) : rm y n x = n x - if y = x then 1 else 0 := by
  simp [rm, Finsupp.single_apply]
@[simp] lemma ad_self (y : ℤ) (n : Cfg) : ad y n y = n y + 1 := by simp [ad]
@[simp] lemma rm_ad (y : ℤ) (n : Cfg) : rm y (ad y n) = n := by simp [ad, rm]
lemma ad_rm {y : ℤ} {n : Cfg} (h : n y ≠ 0) : ad y (rm y n) = n := by
  ext x; rw [ad_apply, rm_apply]; split_ifs with e
  --> x : ℤ;  e : y = x  ⊢ n x - 1 + 1 = n x
  · subst e; /-> ⊢ n y - 1 + 1 = n y -/ omega
  --> x : ℤ;  e : ¬y = x  ⊢ n x - 0 + 0 = n x
  · rfl
lemma ad_comm (x y : ℤ) (n : Cfg) : ad x (ad y n) = ad y (ad x n) := add_right_comm _ _ _
@[simp] lemma deg_ad (y : ℤ) (n : Cfg) : deg (ad y n) = deg n + 1 := by simp [ad, deg]
lemma le_deg (y : ℤ) (n : Cfg) : n y ≤ deg n := Finsupp.le_degree _ _
lemma deg_zero {n : Cfg} : deg n = 0 ↔ n = 0 := Finsupp.degree_eq_zero_iff _
lemma ad_inj (y : ℤ) : Function.Injective fun s : St => (s.1, ad y s.2) :=
  Function.LeftInverse.injective (g := fun s : St => (s.1, rm y s.2)) (by intro s; /-> s : ℤ × Cfg  ⊢ (fun s => (s.1, rm y s.2)) ((fun s => (s.1, ad y s.2)) s) = s -/ simp)

lemma reindex_ad {f : St → ℝ} {a : ℝ} (hf : HasSum f a) (y : ℤ → ℤ)
    (h : ∀ s : St, s.2 (y s.1) = 0 → f s = 0) :
    HasSum (fun s : St => f (s.1, ad (y s.1) s.2)) a :=
  reindex hf _ (fun s : St => (s.1, rm (y s.1) s.2)) (by simp)
    (fun s hn => by simp [ad_rm (mt (h s) hn)])

lemma reindex_hop {f : St → ℝ} {a : ℝ} (hf : HasSum f a) :
    HasSum (fun s : St => f (s.1 + 1, s.2)) a :=
  reindex hf _ (fun s : St => (s.1 - 1, s.2)) (by simp) (by simp)

/-- The energy, with diagonal `d`, hopping `k` and coupling `c` depending on the phonon number. -/
def En (d k c : ℕ → ℝ) (ψ : St →₀ ℝ) : ℝ :=
  pair ψ fun s => d (deg s.2) * ψ s - 2 * k (deg s.2) * ψ (s.1 + 1, s.2) -
    2 * c (deg s.2) * √(s.2 s.1 + 1 : ℝ) * ψ (s.1, ad s.1 s.2)

lemma hsE (d k c : ℕ → ℝ) (ψ : St →₀ ℝ) :
    HasSum (fun s : St => ψ s * (d (deg s.2) * ψ s - 2 * k (deg s.2) * ψ (s.1 + 1, s.2) -
      2 * c (deg s.2) * √(s.2 s.1 + 1 : ℝ) * ψ (s.1, ad s.1 s.2))) (En d k c ψ) := hs _ _

def Pos (d k c : ℕ → ℝ) : Prop := ∀ ψ, 0 ≤ En d k c ψ
/-- Positivity on the states with at least one phonon. -/
def PosQ (d k c : ℕ → ℝ) : Prop := ∀ ψ : St →₀ ℝ, (∀ x, ψ (x, 0) = 0) → 0 ≤ En d k c ψ
def Bound (ω g E : ℝ) : Prop := Pos (fun N => ω * N - E) (fun _ => 1) (fun _ => g)

lemma En_sub (d k c : ℕ → ℝ) (E : ℝ) (ψ : St →₀ ℝ) :
    En (fun N => d N - E) k c ψ = En d k c ψ - E * pair ψ ψ :=
  sums_eq (hsE ..) ((hsE ..).sub ((hs ψ ψ).mul_left E)) fun s => by ring

lemma claim_iff (E : ℝ) : Claim E ↔ Bound frequency coupling E := by
  refine forall_congr' fun ψ => ?_
  --> ψ : Wavefunction
  --> ⊢ E * normSquared ψ ≤ energy ψ ↔ 0 ≤ En (fun N => frequency * ↑N - E) (fun x => 1) (fun x => coupling) ψ
  have h1 : normSquared ψ = pair ψ ψ := sum_congr rfl fun s _ => sq _
  have h2 : energy ψ = En (fun N => frequency * N) (fun _ => 1) (fun _ => coupling) ψ := by
    refine sum_congr rfl fun ⟨x, n⟩ _ => ?_
    --> x✝¹ : ℤ × (ℤ →₀ ℕ);  x : ℤ;  n : ℤ →₀ ℕ;  x✝ : (x, n) ∈ ψ.support
    --> ⊢ (match (x, n) with | (x, n) => ψ (x, n) * (-2 * ψ (x + 1, n) + (frequency * ∑ y ∈ n.support, ↑(n y)) * ψ (x, n) - 2 * coupling * √(↑(n x) + 1) * ψ (x, n + fun₀ | x => 1))) = ψ (x, n) * (fun s => (fun N => frequency * ↑N) (deg s.2) * ψ s - 2 * (fun x => 1) (deg s.2) * ψ (s.1 + 1, s.2) - 2 * (fun x => coupling) (deg s.2) * √(↑(s.2 s.1) + 1) * ψ (s.1, ad s.1 s.2)) (x, n)
    simp only [deg, ad, Finsupp.degree_apply]; push_cast; /-> ⊢ … = ψ (x, n) * ((frequency * ∑ x ∈ n.support, ↑(n x)) * ψ (x, n) - 2 * 1 * ψ (x + 1, n) - 2 * coupling * √(↑(n x) + 1) * ψ (x, n + fun₀ | x => 1)) -/ ring
  --> h2 : energy ψ = En (fun N => frequency * ↑N) (fun x => 1) (fun x => coupling) ψ
  rw [En_sub, h1, h2, sub_nonneg]

lemma Bound.mono {ω g E E' : ℝ} (h : Bound ω g E) (hE : E' ≤ E) : Bound ω g E' := fun ψ => by
  --> ⊢ 0 ≤ En (fun N => ω * ↑N - E') (fun x => 1) (fun x => g) ψ
  have := h ψ
  --> this : 0 ≤ En (fun N => ω * ↑N - E) (fun x => 1) (fun x => g) ψ
  rw [En_sub] at this ⊢
  --> this : 0 ≤ En (fun N => ω * ↑N) (fun x => 1) (fun x => g) ψ - E * pair ψ ⇑ψ
  --> ⊢ 0 ≤ En (fun N => ω * ↑N) (fun x => 1) (fun x => g) ψ - E' * pair ψ ⇑ψ
  nlinarith [pair_self_nonneg ψ]

lemma am_gm {z : ℝ} (hz : 0 < z) (a b : ℝ) : 2 * a * b ≤ z * a ^ 2 + b ^ 2 / z := by
  have : z * a ^ 2 + b ^ 2 / z - 2 * a * b = (z * a - b) ^ 2 / z := by field_simp; ring
  have h : 0 ≤ (z * a - b) ^ 2 / z := by positivity
  linarith

/-- Each off-diagonal term is bounded by a square. -/
lemma pos_local (d k c : ℕ → ℝ) (z κ : ℤ → Cfg → ℝ) (hk : ∀ N, 0 ≤ k N)
    (hz : ∀ x n, 0 < z x n) (hκ : ∀ x n, 0 < κ x n) (ψ : St →₀ ℝ)
    (h : ∀ x n, ψ (x, n) ≠ 0 → k (deg n) * (z x n + 1 / z (x - 1) n) + c (deg n) ^ 2 / κ x n +
      n x * κ x (rm x n) ≤ d (deg n)) : 0 ≤ En d k c ψ := by
  have h1 := hs ψ fun s => ψ s * (k (deg s.2) / z (s.1 - 1) s.2)
  --> h1 : HasSum (fun s => ψ s * (ψ s * (k (deg s.2) / z (s.1 - 1) s.2))) (pair ψ fun s => ψ s * (k (deg s.2) / z (s.1 - 1) s.2))
  have h2 := hs ψ fun s => ψ s * (s.2 s.1 * κ s.1 (rm s.1 s.2))
  --> h2 : HasSum (fun s => ψ s * (ψ s * (↑(s.2 s.1) * κ s.1 (rm s.1 s.2)))) (pair ψ fun s => ψ s * (↑(s.2 s.1) * κ s.1 (rm s.1 s.2)))
  have h3 := reindex_hop h1
  --> h3 : HasSum (fun s => ψ (s.1 + 1, s.2) * (ψ (s.1 + 1, s.2) * (k (deg (s.1 + 1, s.2).2) / z ((s.1 + 1, s.2).1 - 1) (s.1 + 1, s.2).2))) (pair ψ fun s => ψ s * (k (deg s.2) / z (s.1 - 1) s.2))
  have h4 := reindex_ad h2 id (by intro s e; simp only [id] at e; /-> s : St;  e : s.2 s.1 = 0  ⊢ ψ s * (ψ s * (↑(s.2 s.1) * κ s.1 (rm s.1 s.2))) = 0 -/ simp [e])
  --> h4 : HasSum (fun s => ψ (s.1, ad (id s.1) s.2) * (ψ (s.1, ad (id s.1) s.2) * (↑((s.1, ad (id s.1) s.2).2 (s.1, ad (id s.1) s.2).1) * κ (s.1, ad (id s.1) s.2).1 (rm (s.1, ad (id s.1) s.2).1 (s.1, ad (id s.1) s.2).2)))) (pair ψ fun s => ψ s * (↑(s.2 s.1) * κ s.1 (rm s.1 s.2)))
  have := sums_le (h1.add h2) (((hsE d k c ψ).add h3).add h4) fun ⟨x, n⟩ => by
    --> x✝ : St;  x : ℤ;  n : Cfg  ⊢ (long)
    simp only [id, add_sub_cancel_right, rm_ad, ad_self]; push_cast
    --> ⊢ ψ (x, n) * (ψ (x, n) * (k (deg n) / z (x - 1) n)) + ψ (x, n) * (ψ (x, n) * (↑(n x) * κ x (rm x n))) ≤ ψ (x, n) * (d (deg n) * ψ (x, n) - 2 * k (deg n) * ψ (x + 1, n) - 2 * c (deg n) * √(↑(n x) + 1) * ψ (x, ad x n)) + ψ (x + 1, n) * (ψ (x + 1, n) * (k (deg n) / z x n)) + ψ (x, ad x n) * (ψ (x, ad x n) * ((↑(n x) + 1) * κ x n))
    have a1 := mul_le_mul_of_nonneg_left (am_gm (hz x n) (ψ (x, n)) (ψ (x + 1, n))) (hk (deg n))
    --> a1 : k (deg n) * (2 * ψ (x, n) * ψ (x + 1, n)) ≤ k (deg n) * (z x n * ψ (x, n) ^ 2 + ψ (x + 1, n) ^ 2 / z x n)
    have a2 := am_gm (hκ x n) (√(n x + 1 : ℝ) * ψ (x, ad x n)) (c (deg n) * ψ (x, n))
    --> a2 : 2 * (√(↑(n x) + 1) * ψ (x, ad x n)) * (c (deg n) * ψ (x, n)) ≤ κ x n * (√(↑(n x) + 1) * ψ (x, ad x n)) ^ 2 + (c (deg n) * ψ (x, n)) ^ 2 / κ x n
    rw [mul_pow, Real.sq_sqrt (by positivity)] at a2
    --> a2 : … ≤ κ x n * ((↑(n x) + 1) * ψ (x, ad x n) ^ 2) + (c (deg n) * ψ (x, n)) ^ 2 / κ x n
    have a3 : ψ (x, n) ^ 2 * (k (deg n) * (z x n + 1 / z (x - 1) n) + c (deg n) ^ 2 / κ x n +
        n x * κ x (rm x n)) ≤ ψ (x, n) ^ 2 * d (deg n) := by
      by_cases e : ψ (x, n) = 0
      --> e : ψ (x, n) = 0
      · simp [e]
      --> e : ¬ψ (x, n) = 0
      · exact mul_le_mul_of_nonneg_left (h x n e) (sq_nonneg _)
    linear_combination a1 + a2 + a3
  --> this : ((pair ψ fun s => ψ s * (k (deg s.2) / z (s.1 - 1) s.2)) + pair ψ fun s => ψ s * (↑(s.2 s.1) * κ s.1 (rm s.1 s.2))) ≤ (En d k c ψ + pair ψ fun s => ψ s * (k (deg s.2) / z (s.1 - 1) s.2)) + pair ψ fun s => ψ s * (↑(s.2 s.1) * κ s.1 (rm s.1 s.2))
  linarith

def below (x : ℤ) (n : Cfg) : ℕ := Finsupp.weight (fun y => if y < x then 1 else 0) n
def above (x : ℤ) (n : Cfg) : ℕ := Finsupp.weight (fun y => if x < y then 1 else 0) n

lemma counts (x : ℤ) (n : Cfg) : below (x - 1) n + n (x - 1) = below x n ∧
    above (x - 1) n = n x + above x n ∧ deg n = below x n + n x + above x n := by
  induction n using Finsupp.induction_linear with
  --> ⊢ below (x - 1) 0 + 0 (x - 1) = below x 0 ∧ above (x - 1) 0 = 0 x + above x 0 ∧ deg 0 = below x 0 + 0 x + above x 0
  | zero => simp [below, above, deg]
  --> a b : ℤ →₀ ℕ
  --> ha : below (x - 1) a + a (x - 1) = below x a ∧ above (x - 1) a = a x + above x a ∧ deg a = below x a + a x + above x a
  --> hb : below (x - 1) b + b (x - 1) = below x b ∧ above (x - 1) b = b x + above x b ∧ deg b = below x b + b x + above x b
  --> ⊢ below (x - 1) (a + b) + (a + b) (x - 1) = below x (a + b) ∧ above (x - 1) (a + b) = (a + b) x + above x (a + b) ∧ deg (a + b) = below x (a + b) + (a + b) x + above x (a + b)
  | add a b ha hb => simp only [below, above, deg, map_add, Finsupp.add_apply] at *; omega
  | single y k =>
    --> y : ℤ;  k : ℕ
    --> ⊢ ((below (x - 1) fun₀ | y => k) + (fun₀ | y => k) (x - 1) = below x fun₀ | y => k) ∧ ((above (x - 1) fun₀ | y => k) = (fun₀ | y => k) x + above x fun₀ | y => k) ∧ (deg fun₀ | y => k) = (below x fun₀ | y => k) + (fun₀ | y => k) x + above x fun₀ | y => k
    simp only [below, above, deg, Finsupp.weight_single, Finsupp.single_apply,
      Finsupp.degree_single, smul_eq_mul]
    --> ⊢ (((k * if y < x - 1 then 1 else 0) + if y = x - 1 then k else 0) = k * if y < x then 1 else 0) ∧ ((k * if x - 1 < y then 1 else 0) = (if y = x then k else 0) + k * if x < y then 1 else 0) ∧ k = ((k * if y < x then 1 else 0) + if y = x then k else 0) + k * if x < y then 1 else 0
    split_ifs <;> omega

/-- Positivity on the states that vanish when there are just `m` phonons, all at the electron. -/
def PosP (m : ℕ) (d : ℕ → ℝ) (g : ℝ) : Prop :=
  ∀ ψ : St →₀ ℝ, (∀ x, ψ (x, Finsupp.single x m) = 0) → 0 ≤ En d (fun _ => 1) (fun _ => g) ψ

/-- The local energy, when the weights depend only on the numbers of phonons to the left of the
electron, at it, and to its right. -/
def LocalOK (ω g : ℝ) (E : ℕ → ℝ) (z : ℕ → ℕ → ℝ) (κ : ℕ → ℕ → ℕ → ℝ) (L n R : ℕ) : Prop :=
  z (L + n) R + 1 / z L (n + R) + g ^ 2 / κ L n R + n * κ L (n - 1) R ≤
    ω * (L + n + R : ℕ) - E (L + n + R)

lemma bound_local {ω g : ℝ} {E : ℕ → ℝ} {z : ℕ → ℕ → ℝ} {κ : ℕ → ℕ → ℕ → ℝ}
    (hz : ∀ L R, 0 < z L R) (hκ : ∀ L n R, 0 < κ L n R) (ψ : St →₀ ℝ)
    (h : ∀ L n R, (L + R = 0 ∧ ∀ x, ψ (x, Finsupp.single x n) = 0) ∨ LocalOK ω g E z κ L n R) :
    0 ≤ En (fun N => ω * N - E N) (fun _ => 1) (fun _ => g) ψ := by
  refine pos_local _ _ _ (fun x n => z (below x n + n x) (above x n))
    (fun x n => κ (below x n) (n x) (above x n)) (fun _ => zero_le_one) (fun _ _ => hz _ _)
    (fun _ _ => hκ _ _ _) ψ fun x n nz => ?_
  --> x : ℤ;  n : Cfg;  nz : ψ (x, n) ≠ 0
  --> ⊢ 1 * (z (below x n + n x) (above x n) + 1 / z (below (x - 1) n + n (x - 1)) (above (x - 1) n)) + g ^ 2 / κ (below x n) (n x) (above x n) + ↑(n x) * κ (below x (rm x n)) ((rm x n) x) (above x (rm x n)) ≤ ω * ↑(deg n) - E (deg n)
  obtain ⟨a, b, c⟩ := counts x n
  --> a : below (x - 1) n + n (x - 1) = below x n;  b : above (x - 1) n = n x + above x n
  --> c : deg n = below x n + n x + above x n
  have e : (n x : ℝ) * κ (below x (rm x n)) (rm x n x) (above x (rm x n)) =
      n x * κ (below x n) (n x - 1) (above x n) := by
    by_cases e : n x = 0
    --> e : n x = 0
    · simp [e]
    --> e : ¬n x = 0
    · obtain ⟨m, rfl⟩ : ∃ m, ad x m = n := ⟨_, ad_rm e⟩
      --> ⊢ ↑((ad x m) x) * κ (below x (rm x (ad x m))) ((rm x (ad x m)) x) (above x (rm x (ad x m))) = ↑((ad x m) x) * κ (below x (ad x m)) ((ad x m) x - 1) (above x (ad x m))
      rw [rm_ad]; /-> ⊢ ↑((ad x m) x) * κ (below x m) (m x) (above x m) = … -/ simp [below, above, ad, Finsupp.weight_single]
  simp only [a, b, c, e, one_mul]
  --> ⊢ z (below x n + n x) (above x n) + 1 / z (below x n) (n x + above x n) + … + ↑(n x) * κ (below x n) (n x - 1) (above x n) ≤ ω * ↑(below x n + n x + above x n) - E (below x n + n x + above x n)
  refine (h _ _ _).resolve_left fun ⟨p, q⟩ => nz ?_
  --> x✝ : below x n + above x n = 0 ∧ ∀ (x_1 : ℤ), ψ (x_1, fun₀ | x_1 => n x) = 0
  --> p : below x n + above x n = 0;  q : ∀ (x_1 : ℤ), ψ (x_1, fun₀ | x_1 => n x) = 0  ⊢ ψ (x, n) = 0
  have r := Finsupp.single_add_erase x n
  --> r : (fun₀ | x => n x) + Finsupp.erase x n = n
  have d : n x + deg (n.erase x) = deg n := by
    conv_rhs => rw [← r]
    --> ⊢ n x + deg (Finsupp.erase x n) = deg ((fun₀ | x => n x) + Finsupp.erase x n)
    simp only [deg, map_add, Finsupp.degree_single]
  rw [deg_zero.1 (by omega : deg (n.erase x) = 0), add_zero] at r
  --> r : (fun₀ | x => n x) = n
  rw [← q x, r]

/-- Only finitely many local energies need checking. -/
lemma bound_finite {ω g E far : ℝ} {G : ℕ → ℝ} {z : ℕ → ℕ → ℝ} {κ : ℕ → ℕ → ℕ → ℝ} {cap top m : ℕ}
    (hω : 0 < ω) (hG : ∀ N, G N ≤ E) (f : 0 < far)
    (z1 : ∀ L R, cap ≤ min L R ∨ top ≤ L + R → z L R = 1)
    (κ1 : ∀ L n R, cap ≤ min L R → κ L n R = ω)
    (κ2 : ∀ L n R, ¬cap ≤ min L R → top ≤ L + n + R → κ L n R = far)
    (h1 : 2 + g ^ 2 / ω + E ≤ 2 * ω * cap) (h2 : far ≤ ω)
    (h3 : 2 + g ^ 2 / far + E ≤ (ω - far) * top)
    (h : ∀ R < top + 1, ∀ L < cap, ∀ n < top + 1 - L - R,
      (L + R = 0 ∧ n = m) ∨ LocalOK ω g G z κ L n R ∧ LocalOK ω g G z κ R n L) (L n R : ℕ) :
    (L + R = 0 ∧ n = m ∧ m ≤ top) ∨ LocalOK ω g G z κ L n R := by
  have := hG (L + n + R)
  --> this : G (L + n + R) ≤ E
  by_cases c : cap ≤ min L R
  --> c : cap ≤ min L R
  · right
    --> ⊢ LocalOK ω g G z κ L n R
    rw [LocalOK, z1 _ _ (by omega), z1 _ _ (by omega), κ1 _ _ _ c, κ1 _ _ _ c]
    --> ⊢ 1 + 1 / 1 + g ^ 2 / ω + ↑n * ω ≤ ω * ↑(L + n + R) - G (L + n + R)
    have : (2 * cap : ℝ) ≤ L + R := by exact_mod_cast (by omega : 2 * cap ≤ L + R)
    push_cast; /-> ⊢ 1 + 1 / 1 + g ^ 2 / ω + ↑n * ω ≤ ω * (↑L + ↑n + ↑R) - G (L + n + R) -/ nlinarith
  --> c : ¬cap ≤ min L R
  by_cases t : top < L + n + R
  --> t : top < L + n + R
  · right
    --> ⊢ LocalOK ω g G z κ L n R
    rw [LocalOK, z1 _ _ (by omega), z1 _ _ (by omega), κ2 _ _ _ c (by omega),
      κ2 _ _ _ c (by omega)]
    --> ⊢ 1 + 1 / 1 + g ^ 2 / far + ↑n * far ≤ ω * ↑(L + n + R) - G (L + n + R)
    have a : (top : ℝ) ≤ (L + n + R : ℕ) := by exact_mod_cast t.le
    have b : (n : ℝ) ≤ (L + n + R : ℕ) := by exact_mod_cast (by omega : n ≤ L + n + R)
    nlinarith
  --> t : ¬top < L + n + R
  by_cases l : L < cap
  --> l : L < cap
  · exact (h R (by omega) L l n (by omega)).imp (by omega) And.left
  --> l : ¬L < cap
  · exact (h L (by omega) R (by omega) n (by omega)).imp (by omega) And.right

end Holstein
end

/-! ## Temple's inequality, and the variational upper bound -/

noncomputable section
namespace Holstein
open Finset

abbrev V := Cfg →₀ ℝ

def form (w : Cfg → ℝ) (σ : Cfg → Cfg) : V →ₗ[ℝ] V →ₗ[ℝ] ℝ :=
  LinearMap.mk₂ ℝ (fun p q => pair p fun n => w n * q (σ n))
    (fun _ _ _ => sums_eq (hs ..) ((hs ..).add (hs ..)) fun s => by simp; /-> ⊢ (x✝² s + x✝¹ s) * (w s * x✝ (σ s)) = x✝² s * (w s * x✝ (σ s)) + x✝¹ s * (w s * x✝ (σ s)) -/ ring)
    (fun _ _ _ => sums_eq (hs ..) ((hs ..).mul_left _) fun s => by simp; /-> ⊢ x✝² * x✝¹ s * (w s * x✝ (σ s)) = x✝² * (x✝¹ s * (w s * x✝ (σ s))) -/ ring)
    (fun _ _ _ => sums_eq (hs ..) ((hs ..).add (hs ..)) fun s => by simp; /-> ⊢ x✝² s * (w s * (x✝¹ (σ s) + x✝ (σ s))) = x✝² s * (w s * x✝¹ (σ s)) + x✝² s * (w s * x✝ (σ s)) -/ ring)
    (fun _ _ _ => sums_eq (hs ..) ((hs ..).mul_left _) fun s => by simp; /-> ⊢ x✝¹ s * (w s * (x✝² * x✝ (σ s))) = x✝² * (x✝¹ s * (w s * x✝ (σ s))) -/ ring)

/-- The inner product, weighted by a function of the phonon number. -/
def ip (w : ℕ → ℝ) := form (fun n => w (deg n)) id
/-- The matrix element of the annihilation operator at `x`. -/
def cp (x : ℤ) := form (fun n => √(n x + 1 : ℝ)) (ad x)

lemma hsF (w σ) (p q : V) : HasSum (fun n => p n * (w n * q (σ n))) (form w σ p q) := hs ..
lemma hsI (w) (p q : V) : HasSum (fun n => p n * (w (deg n) * q n)) (ip w p q) := hs ..
lemma hsC (x) (p q : V) :
    HasSum (fun n => p n * (√(n x + 1 : ℝ) * q (ad x n))) (cp x p q) := hs ..

lemma ip_comm (w) (p q : V) : ip w p q = ip w q p := sums_eq (hsI ..) (hsI ..) fun _ => by ring
lemma ip_nonneg {w : ℕ → ℝ} (hw : 0 ≤ w) (p : V) : 0 ≤ ip w p p :=
  sums_le hasSum_zero (hsI ..) fun n => by
    --> ⊢ 0 ≤ p n * (w (deg n) * p n)
    have : 0 ≤ w (deg n) := hw _
    nlinarith [sq_nonneg (p n)]

lemma ip_abs {w : ℕ → ℝ} (hw : 0 ≤ w) (p q : V) : |ip w p q| ≤ (ip w p p + ip w q q) / 2 := by
  have a := ip_nonneg hw (p + q)
  --> a : 0 ≤ ((ip w) (p + q)) (p + q)
  have b := ip_nonneg hw (p - q)
  --> b : 0 ≤ ((ip w) (p - q)) (p - q)
  simp only [map_add, map_sub, LinearMap.add_apply, LinearMap.sub_apply, ip_comm w q p] at a b
  --> a : 0 ≤ ((ip w) p) p + ((ip w) p) q + (((ip w) p) q + ((ip w) q) q)
  --> b : 0 ≤ ((ip w) p) p - ((ip w) p) q - (((ip w) p) q - ((ip w) q) q)
  rw [abs_le]; /-> ⊢ -((((ip w) p) p + ((ip w) q) q) / 2) ≤ ((ip w) p) q ∧ ((ip w) p) q ≤ (((ip w) p) p + ((ip w) q) q) / 2 -/ constructor <;> linarith

/-- The energy of site `x` and of the bond to its right. -/
def site (d : ℕ → ℝ) (g : ℝ) (x : ℤ) (p q : V) : ℝ := ip d p p - 2 * ip 1 p q - 2 * g * cp x p p

lemma hsS (d g x) (p q : V) : HasSum (fun n => p n * (d (deg n) * p n - 2 * q n -
    2 * g * √(n x + 1 : ℝ) * p (ad x n))) (site d g x p q) :=
  (((hsI ..).sub ((hsI ..).mul_left 2)).sub ((hsC ..).mul_left _)).congr_fun fun n => by
    --> ⊢ p n * (d (deg n) * p n - 2 * q n - 2 * g * √(↑(n x) + 1) * p (ad x n)) = p n * (d (deg n) * p n) - 2 * (p n * (1 (deg n) * q n)) - 2 * g * (p n * (√(↑(n x) + 1) * p (ad x n)))
    simp only [Pi.one_apply]; /-> ⊢ … = p n * (d (deg n) * p n) - 2 * (p n * (1 * q n)) - … -/ ring

lemma by_sites (d g) (ψ : St →₀ ℝ) (u : ℤ → V) (h : ∀ x n, ψ (x, n) = u x n) :
    HasSum (fun x => site d g x (u x) (u (x + 1))) (En d (fun _ => 1) (fun _ => g) ψ) :=
  (hsE ..).prod_fiberwise fun x => (hsS ..).congr_fun fun n => by simp only [h, mul_one]

lemma site_sub (d : ℕ → ℝ) (E g x p q) :
    site (fun N => d N - E) g x p q = site d g x p q - E * ip 1 p p :=
  sums_eq (hsS ..) ((hsS ..).sub ((hsI ..).mul_left _)) fun n => by simp only [Pi.one_apply]; /-> ⊢ p n * ((d (deg n) - E) * p n - 2 * q n - 2 * g * √(↑(n x) + 1) * p (ad x n)) = p n * (d (deg n) * p n - 2 * q n - 2 * g * √(↑(n x) + 1) * p (ad x n)) - E * (p n * (1 * p n)) -/ ring

/-- A sequence of phonon states, cut off to a window. -/
lemma spread (k : ℕ) (d g) (χ : ℕ → V) (Λ : ℕ) : ∃ ψ : St →₀ ℝ,
    ((∀ x ≤ Λ + 2, χ x (.single x k) = 0) → ∀ x, ψ (x, .single x k) = 0) ∧
    En d (fun _ => 1) (fun _ => g) ψ =
      ∑ x ∈ range (Λ + 1), site d g (x + 1 : ℕ) (χ (x + 1)) (χ (x + 2)) +
        2 * ip 1 (χ (Λ + 1)) (χ (Λ + 2)) := by
  let u : ℤ → V := fun x => if 1 ≤ x ∧ x ≤ Λ + 1 then χ x.toNat else 0
  let I : Finset ℤ := (range (Λ + 1)).image fun x : ℕ => ((x + 1 : ℕ) : ℤ)
  have out (x) (h : x ∉ I) : u x = 0 :=
    if_neg fun c => h (mem_image.2 ⟨x.toNat - 1, mem_range.2 (by omega), by omega⟩)
  have ins (x : ℕ) (h : x ≤ Λ) : u (x + 1 : ℕ) = χ (x + 1) := if_pos (by omega)
  obtain ⟨ψ, hψ⟩ : ∃ ψ : St →₀ ℝ, ∀ x n, ψ (x, n) = u x n :=
    ⟨(Finsupp.onFinset I u fun x h => by_contra fun c => h (out x c)).uncurry, by simp⟩
  refine ⟨ψ, fun h x => ?_, ?_⟩
  --> h : ∀ x ≤ Λ + 2, ((χ x) fun₀ | ↑x => k) = 0;  x : ℤ  ⊢ ψ (x, fun₀ | x => k) = 0
  · simp only [hψ, u]; split_ifs
    --> h✝ : 1 ≤ x ∧ x ≤ ↑Λ + 1  ⊢ ((χ x.toNat) fun₀ | x => k) = 0
    · have := h x.toNat (by omega)
      --> this : ((χ x.toNat) fun₀ | ↑x.toNat => k) = 0
      rwa [Int.toNat_of_nonneg (by omega)] at this
    --> h✝ : ¬(1 ≤ x ∧ x ≤ ↑Λ + 1)  ⊢ (0 fun₀ | x => k) = 0
    · rfl
  --> ⊢ En d (fun x => 1) (fun x => g) ψ = ∑ x ∈ range (Λ + 1), site d g (↑(x + 1)) (χ (x + 1)) (χ (x + 2)) + 2 * ((ip 1) (χ (Λ + 1))) (χ (Λ + 2))
  · rw [(by_sites d g ψ u hψ).unique (hasSum_sum_of_ne_finset_zero (s := I) fun x h => by
      --> x : ℤ;  h : x ∉ I  ⊢ site d g x (u x) (u (x + 1)) = 0
      simp [out x h, site]), sum_image (by intro a _ b _ h; /-> a : ℕ;  a✝¹ : a ∈ ↑(range (Λ + 1));  b : ℕ;  a✝ : b ∈ ↑(range (Λ + 1));  h : (fun x => ↑(x + 1)) a = (fun x => ↑(x + 1)) b  ⊢ a = b -/ simpa using h),
      sum_range_succ, sum_range_succ, add_assoc]
    --> ⊢ ∑ x ∈ range Λ, site d g (↑(x + 1)) (u ↑(x + 1)) (u (↑(x + 1) + 1)) + site d g (↑(Λ + 1)) (u ↑(Λ + 1)) (u (↑(Λ + 1) + 1)) = ∑ x ∈ range Λ, … + (site d g (↑(Λ + 1)) (χ (Λ + 1)) (χ (Λ + 2)) + …)
    congr 1
    --> ⊢ ∑ x ∈ range Λ, site d g (↑(x + 1)) (u ↑(x + 1)) (u (↑(x + 1) + 1)) = ∑ x ∈ range Λ, site d g (↑(x + 1)) (χ (x + 1)) (χ (x + 2))
    · refine sum_congr rfl fun x m => ?_
      --> x : ℕ;  m : x ∈ range Λ
      --> ⊢ site d g (↑(x + 1)) (u ↑(x + 1)) (u (↑(x + 1) + 1)) = site d g (↑(x + 1)) (χ (x + 1)) (χ (x + 2))
      have := mem_range.1 m
      --> this : x < Λ
      rw [ins x (by omega), ← ins (x + 1) (by omega)]; /-> ⊢ site d g (↑(x + 1)) (χ (x + 1)) (u (↑(x + 1) + 1)) = site d g (↑(x + 1)) (χ (x + 1)) (u ↑(x + 1 + 1)) -/ rfl
    --> ⊢ site d g (↑(Λ + 1)) (u ↑(Λ + 1)) (u (↑(Λ + 1) + 1)) = site d g (↑(Λ + 1)) (χ (Λ + 1)) (χ (Λ + 2)) + 2 * ((ip 1) (χ (Λ + 1))) (χ (Λ + 2))
    · rw [ins _ le_rfl, show u ((Λ + 1 : ℕ) + 1) = 0 from if_neg (by omega)]
      --> ⊢ site d g (↑(Λ + 1)) (χ (Λ + 1)) 0 = …
      simp only [site, map_zero]; /-> ⊢ ((ip d) (χ (Λ + 1))) (χ (Λ + 1)) - 2 * 0 - 2 * g * ((cp ↑(Λ + 1)) (χ (Λ + 1))) (χ (Λ + 1)) = ((ip d) (χ (Λ + 1))) (χ (Λ + 1)) - … - 2 * g * ((cp ↑(Λ + 1)) (χ (Λ + 1))) (χ (Λ + 1)) + 2 * ((ip 1) (χ (Λ + 1))) (χ (Λ + 2)) -/ ring

def move (j : ℤ) : Cfg ≃+ Cfg := Finsupp.domCongr (Equiv.addRight j)
lemma move_apply (j n x) : move j n x = n (x - j) := rfl
def shift (j : ℤ) (p : V) : V := Finsupp.equivMapDomain (move j).symm.toEquiv p
lemma shift_apply (j p n) : shift j p n = p (move j n) := rfl
lemma deg_move (j n) : deg (move j n) = deg n := by
  simp [deg, move, Finsupp.equivMapDomain_eq_mapDomain]
lemma shift_shift (i j p) : shift i (shift j p) = shift (i + j) p := by
  ext n; simp only [shift_apply]; congr 1; ext x; simp only [move_apply]; congr 1; /-> n : Cfg;  x : ℤ  ⊢ x - j - i = x - (i + j) -/ ring
lemma ip_shift (w j p q) : ip w (shift j p) (shift j q) = ip w p q :=
  sums_eq (hsI ..) (reindex (hsI ..) (move j) (move j).symm (by simp) (by simp)) fun n => by
    --> ⊢ (shift j p) n * (w (deg n) * (shift j q) n) = p ((move j) n) * (w (deg ((move j) n)) * q ((move j) n))
    simp only [shift_apply, deg_move]
lemma site_shift (d g x j p q) : site d g x (shift j p) (shift j q) = site d g (x + j) p q :=
  sums_eq (hsS ..) (reindex (hsS ..) (move j) (move j).symm (by simp) (by simp)) fun n => by
    --> ⊢ (shift j p) n * (d (deg n) * (shift j p) n - 2 * (shift j q) n - 2 * g * √(↑(n x) + 1) * (shift j p) (ad x n)) = p ((move j) n) * (d (deg ((move j) n)) * p ((move j) n) - 2 * q ((move j) n) - 2 * g * √(↑(((move j) n) (x + j)) + 1) * p (ad (x + j) ((move j) n)))
    have : move j (ad x n) = ad (x + j) (move j n) := by
      ext y; /-> y : ℤ  ⊢ ((move j) (ad x n)) y = (ad (x + j) ((move j) n)) y -/ simp only [move_apply, ad_apply, eq_sub_iff_add_eq]
    simp only [shift_apply, deg_move, this, move_apply, add_sub_cancel_right]

/-- Zero momentum is lowest: any state gives a translation-invariant one with no more energy. -/
lemma fiber (k : ℕ) (d : ℕ → ℝ) {g : ℝ} (hg : 0 ≤ g) (ψ : St →₀ ℝ) : ∃ (u : ℕ → V) (v : ℝ),
    ∀ x, u x (.single x k) = v ∧ ip 1 (u x) (u x) = pair ψ ψ ∧
      site d g x (u x) (u (x + 1)) ≤ En d (fun _ => 1) (fun _ => g) ψ := by
  classical
  let v : ℤ → V := fun j => shift j (ψ.curry j)
  let J := ψ.curry.support
  obtain ⟨f, f0, hf⟩ : ∃ f : V, (∀ n, 0 ≤ f n) ∧ ∀ n, HasSum (fun j => v j n ^ 2) (f n ^ 2) := by
    refine ⟨(∑ j ∈ J, (v j).mapRange (· ^ 2) (by simp)).mapRange Real.sqrt (by simp),
      fun n => by simp, fun n => ?_⟩
    --> n : Cfg
    --> ⊢ HasSum (fun j => (v j) n ^ 2) ((Finsupp.mapRange Real.sqrt ⋯ (∑ j ∈ J, Finsupp.mapRange (fun x => x ^ 2) ⋯ (v j))) n ^ 2)
    simp only [Finsupp.mapRange_apply, Finsupp.finsetSum_apply]
    --> ⊢ HasSum (fun j => (v j) n ^ 2) (√(∑ i ∈ J, (v i) n ^ 2) ^ 2)
    rw [Real.sq_sqrt (by positivity)]
    --> ⊢ HasSum (fun j => (v j) n ^ 2) (∑ i ∈ J, (v i) n ^ 2)
    exact hasSum_sum_of_ne_finset_zero fun j h => by
      --> j : ℤ;  h : j ∉ J  ⊢ (v j) n ^ 2 = 0
      simp only [v, Finsupp.notMem_support_iff.1 h, shift_apply]; /-> ⊢ 0 ((move j) n) ^ 2 = 0 -/ simp
  have out (j) (h : j ∉ J) : v j = 0 := by
    ext n; simp only [v, Finsupp.notMem_support_iff.1 h, shift_apply]; /-> n : Cfg  ⊢ 0 ((move j) n) = 0 n -/ rfl
  have sq (n) : ∑ j ∈ J, v j n ^ 2 = f n ^ 2 :=
    (hasSum_sum_of_ne_finset_zero fun j h => by simp [out j h]).unique (hf n)
  have cs (n m k) : ∑ j ∈ J, v j n * v (j + k) m ≤ f n * f m := by
    have a : ∑ j ∈ J, v (j + k) m ^ 2 ≤ f m ^ 2 := sum_le_hasSum J (fun _ _ => sq_nonneg _)
      (reindex (hf m) (· + k) (· - k) (by simp) (by simp))
    refine (Real.sum_mul_le_sqrt_mul_sqrt _ _ _).trans ?_
    --> ⊢ √(∑ i ∈ J, (v i) n ^ 2) * √(∑ i ∈ J, (v (i + k)) m ^ 2) ≤ f n * f m
    grw [sq, a, Real.sqrt_sq (f0 _), Real.sqrt_sq (f0 _)]
  refine ⟨fun x => shift (-x) f, f (.single 0 k), fun x => ⟨by simp [shift_apply, move], ?_, ?_⟩⟩
  --> x : ℕ  ⊢ ((ip 1) ((fun x => shift (-↑x) f) x)) ((fun x => shift (-↑x) f) x) = pair ψ ⇑ψ
  · have a : HasSum (fun j => ip 1 (v j) (v j)) (pair ψ ψ) := by
      simp only [v, ip_shift]
      --> ⊢ HasSum (fun j => ((ip 1) (ψ.curry j)) (ψ.curry j)) (pair ψ ⇑ψ)
      exact (hs ψ ψ).prod_fiberwise fun x => (hsI ..).congr_fun fun n => by simp
    rw [ip_shift, a.unique (hasSum_sum_of_ne_finset_zero (s := J) fun j h => by simp [out j h])]
    --> ⊢ ((ip 1) f) f = ∑ b ∈ J, ((ip 1) (v b)) (v b)
    refine sums_eq (hsI ..) (hasSum_sum fun j _ => hsI ..) fun n => ?_
    --> n : Cfg  ⊢ f n * (1 (deg n) * f n) = ∑ i ∈ J, (v i) n * (1 (deg n) * (v i) n)
    simp only [Pi.one_apply, one_mul, ← pow_two, sq]
  --> x : ℕ
  --> ⊢ site d g (↑x) ((fun x => shift (-↑x) f) x) ((fun x => shift (-↑x) f) (x + 1)) ≤ En d (fun x => 1) (fun x => g) ψ
  · have a : HasSum (fun j => site d g 0 (v j) (shift (-1) (v (j + 1))))
        (En d (fun _ => 1) (fun _ => g) ψ) := by
      simp only [v, shift_shift, show ∀ j : ℤ, -1 + (j + 1) = j by omega, site_shift, zero_add]
      --> ⊢ HasSum (fun j => site d g j (ψ.curry j) (ψ.curry (j + 1))) (En d (fun x => 1) (fun x => g) ψ)
      exact by_sites d g ψ _ (by simp)
    --> a : HasSum (fun j => site d g 0 (v j) (shift (-1) (v (j + 1)))) (En d (fun x => 1) (fun x => g) ψ)
    rw [a.unique (hasSum_sum_of_ne_finset_zero (s := J) fun j h => by simp [out j h, site])]
    --> ⊢ … ≤ ∑ b ∈ J, site d g 0 (v b) (shift (-1) (v (b + 1)))
    simp only [Nat.cast_succ, neg_add, ← shift_shift, site_shift, add_neg_cancel]
    --> ⊢ site d g 0 f (shift (-1) f) ≤ ∑ b ∈ J, site d g 0 (v b) (shift (-1) (v (b + 1)))
    refine sums_le (hsS ..) (hasSum_sum fun j _ => hsS ..) fun n => ?_
    --> n : Cfg
    --> ⊢ f n * (d (deg n) * f n - 2 * (shift (-1) f) n - 2 * g * √(↑(n 0) + 1) * f (ad 0 n)) ≤ ∑ i ∈ J, (v i) n * (d (deg n) * (v i) n - 2 * (shift (-1) (v (i + 1))) n - 2 * g * √(↑(n 0) + 1) * (v i) (ad 0 n))
    have b := cs n (move (-1) n) 1
    --> b : ∑ j ∈ J, (v j) n * (v (j + 1)) ((move (-1)) n) ≤ f n * f ((move (-1)) n)
    have c := mul_le_mul_of_nonneg_left (cs n (ad 0 n) 0)
      (show 0 ≤ 2 * g * √(n 0 + 1 : ℝ) by positivity)
    --> c : 2 * g * √(↑(n 0) + 1) * ∑ j ∈ J, (v j) n * (v (j + 0)) (ad 0 n) ≤ 2 * g * √(↑(n 0) + 1) * (f n * f (ad 0 n))
    have e : ∑ j ∈ J, v j n * (d (deg n) * v j n - 2 * v (j + 1) (move (-1) n) -
        2 * g * √(n 0 + 1 : ℝ) * v j (ad 0 n)) = d (deg n) * ∑ j ∈ J, v j n ^ 2 -
        2 * ∑ j ∈ J, v j n * v (j + 1) (move (-1) n) -
        2 * g * √(n 0 + 1 : ℝ) * ∑ j ∈ J, v j n * v (j + 0) (ad 0 n) := by
      simp only [mul_sum, ← sum_sub_distrib, add_zero]; /-> ⊢ … = ∑ x ∈ J, (d (deg n) * (v x) n ^ 2 - 2 * ((v x) n * (v (x + 1)) ((move (-1)) n)) - 2 * g * √(↑(n 0) + 1) * ((v x) n * (v x) (ad 0 n))) -/ exact sum_congr rfl fun _ _ => by ring
    simp only [shift_apply]
    --> ⊢ f n * (d (deg n) * f n - 2 * f ((move (-1)) n) - 2 * g * √(↑(n 0) + 1) * f (ad 0 n)) ≤ ∑ i ∈ J, (v i) n * (d (deg n) * (v i) n - 2 * (v (i + 1)) ((move (-1)) n) - …)
    rw [e, sq]; /-> ⊢ … ≤ d (deg n) * f n ^ 2 - 2 * ∑ j ∈ J, (v j) n * (v (j + 1)) ((move (-1)) n) - 2 * g * √(↑(n 0) + 1) * ∑ j ∈ J, (v j) n * (v (j + 0)) (ad 0 n) -/ linarith

/-- A trial state on `Λ + 1` sites, with its norm, its energy and its residual. -/
structure Trial (k : ℕ) (ω g e : ℝ) (Δ : ℕ → ℝ) (vac nrm lo hi ν ρ : ℝ) (Λ : ℕ) (φ : ℕ → V) : Prop where
  vacuum : ∃ v : ℝ, v ≠ 0 ∧ v ^ 2 = vac ∧ ∀ x ≤ Λ, φ x (.single x k) = v
  norm : ∀ x ≤ Λ, ip 1 (φ x) (φ x) = nrm
  en : ∀ x < Λ, site (fun N => ω * N - e) g x (φ x) (φ (x + 1)) ∈ Set.Icc lo hi
  dual : ∀ x ≤ Λ, ∀ χ : V, χ (.single x k) = 0 → |ip 1 χ (φ x)| ≤ ν * √(ip Δ χ χ)
  res : ∀ x, x + 2 ≤ Λ → ∀ χ : V, χ (.single (x + 1 : ℕ) k) = 0 →
    |ip (fun N => ω * N - e) χ (φ (x + 1)) -
    g * (cp (x + 1 : ℕ) χ (φ (x + 1)) + cp (x + 1 : ℕ) (φ (x + 1)) χ) - ip 1 χ (φ x) -
      ip 1 χ (φ (x + 2))| ≤ ρ * √(ip Δ χ χ)

variable {k : ℕ} {ω g e vac nrm lo hi ν ρ : ℝ} {Δ : ℕ → ℝ}

lemma Trial.move {Λ φ} (h : Trial k ω g e Δ vac nrm lo hi ν ρ Λ φ) (E : ℝ) :
    Trial k ω g E Δ vac nrm (lo + (e - E) * nrm) (hi + (e - E) * nrm) ν (ρ + |e - E| * ν) Λ φ := by
  refine ⟨h.vacuum, h.norm, fun x m => ?_, h.dual, fun x m χ v => ?_⟩
  --> x : ℕ;  m : x < Λ
  --> ⊢ site (fun N => ω * ↑N - E) g (↑x) (φ x) (φ (x + 1)) ∈ Set.Icc (lo + (e - E) * nrm) (hi + (e - E) * nrm)
  · have := h.en x m
    --> this : site (fun N => ω * ↑N - e) g (↑x) (φ x) (φ (x + 1)) ∈ Set.Icc lo hi
    simp only [site_sub, h.norm x m.le, Set.mem_Icc] at this ⊢
    --> this : lo ≤ site (fun N => ω * ↑N) g (↑x) (φ x) (φ (x + 1)) - e * nrm ∧ site (fun N => ω * ↑N) g (↑x) (φ x) (φ (x + 1)) - e * nrm ≤ hi
    --> ⊢ lo + (e - E) * nrm ≤ site (fun N => ω * ↑N) g (↑x) (φ x) (φ (x + 1)) - E * nrm ∧ site (fun N => ω * ↑N) g (↑x) (φ x) (φ (x + 1)) - E * nrm ≤ hi + (e - E) * nrm
    constructor <;> linarith
  --> x : ℕ;  m : x + 2 ≤ Λ;  χ : V;  v : (χ fun₀ | ↑(x + 1) => k) = 0
  --> ⊢ |((ip fun N => ω * ↑N - E) χ) (φ (x + 1)) - g * (((cp ↑(x + 1)) χ) (φ (x + 1)) + ((cp ↑(x + 1)) (φ (x + 1))) χ) - ((ip 1) χ) (φ x) - ((ip 1) χ) (φ (x + 2))| ≤ (ρ + |e - E| * ν) * √(((ip Δ) χ) χ)
  · have a : ip (fun N => ω * N - E) χ (φ (x + 1)) =
        ip (fun N => ω * N - e) χ (φ (x + 1)) + (e - E) * ip 1 χ (φ (x + 1)) :=
      sums_eq (hsI ..) ((hsI ..).add ((hsI ..).mul_left _)) fun n => by
        --> n : Cfg
        --> ⊢ χ n * ((ω * ↑(deg n) - E) * (φ (x + 1)) n) = χ n * ((ω * ↑(deg n) - e) * (φ (x + 1)) n) + (e - E) * (χ n * (1 (deg n) * (φ (x + 1)) n))
        simp only [Pi.one_apply]; /-> ⊢ … = … + (e - E) * (χ n * (1 * (φ (x + 1)) n)) -/ ring
    have b := abs_le.1 (h.res x m χ v)
    --> b : -(ρ * √(((ip Δ) χ) χ)) ≤ ((ip fun N => ω * ↑N - e) χ) (φ (x + 1)) - g * (((cp ↑(x + 1)) χ) (φ (x + 1)) + ((cp ↑(x + 1)) (φ (x + 1))) χ) - ((ip 1) χ) (φ x) - ((ip 1) χ) (φ (x + 2)) ∧ ((ip fun N => ω * ↑N - e) χ) (φ (x + 1)) - g * (((cp ↑(x + 1)) χ) (φ (x + 1)) + ((cp ↑(x + 1)) (φ (x + 1))) χ) - ((ip 1) χ) (φ x) - ((ip 1) χ) (φ (x + 2)) ≤ ρ * √(((ip Δ) χ) χ)
    have c := mul_le_mul_of_nonneg_left (h.dual (x + 1) (by omega) χ v) (abs_nonneg (e - E))
    --> c : |e - E| * |((ip 1) χ) (φ (x + 1))| ≤ |e - E| * (ν * √(((ip Δ) χ) χ))
    rw [← abs_mul, abs_le] at c
    --> c : -(|e - E| * (ν * √(((ip Δ) χ) χ))) ≤ (e - E) * ((ip 1) χ) (φ (x + 1)) ∧ (e - E) * ((ip 1) χ) (φ (x + 1)) ≤ |e - E| * (ν * √(((ip Δ) χ) χ))
    rw [a, abs_le]; /-> ⊢ -((ρ + |e - E| * ν) * √(((ip Δ) χ) χ)) ≤ ((ip fun N => ω * ↑N - e) χ) (φ (x + 1)) + (e - E) * ((ip 1) χ) (φ (x + 1)) - … - ((ip 1) χ) (φ x) - ((ip 1) χ) (φ (x + 2)) ∧ ((ip fun N => ω * ↑N - e) χ) (φ (x + 1)) + (e - E) * ((ip 1) χ) (φ (x + 1)) - g * (((cp ↑(x + 1)) χ) (φ (x + 1)) + ((cp ↑(x + 1)) (φ (x + 1))) χ) - ((ip 1) χ) (φ x) - ((ip 1) χ) (φ (x + 2)) ≤ (ρ + |e - E| * ν) * √(((ip Δ) χ) χ) -/ constructor <;> linarith

lemma Trial.weaken {Λ φ lo' hi' ρ'} (h : Trial k ω g e Δ vac nrm lo hi ν ρ Λ φ) (a : lo' ≤ lo)
    (b : hi ≤ hi') (c : ρ ≤ ρ') : Trial k ω g e Δ vac nrm lo' hi' ν ρ' Λ φ :=
  ⟨h.vacuum, h.norm, fun x m => Set.Icc_subset_Icc a b (h.en x m), h.dual,
    fun x m χ v => (h.res x m χ v).trans (by gcongr)⟩

lemma bulk {a K : ℝ} (h : ∀ Λ : ℕ, 0 ≤ (Λ + 1 : ℕ) * a + K) : 0 ≤ a := by
  by_contra! c
  --> c : a < 0  ⊢ False
  obtain ⟨n, hn⟩ := exists_nat_gt (K / -a)
  --> n : ℕ;  hn : K / -a < ↑n
  rw [div_lt_iff₀ (by linarith)] at hn
  --> hn : K < ↑n * -a
  have := h n
  --> this : 0 ≤ ↑(n + 1) * a + K
  push_cast at this; /-> this : 0 ≤ (↑n + 1) * a + K -/ linarith

lemma upper (h : ∀ Λ, ∃ φ, Trial k ω g e Δ vac nrm lo hi ν ρ Λ φ) (b : Bound ω g e) : 0 ≤ hi := by
  refine bulk (K := 2 * nrm) fun Λ => ?_
  --> Λ : ℕ  ⊢ 0 ≤ ↑(Λ + 1) * hi + 2 * nrm
  obtain ⟨φ, t⟩ := h (Λ + 2)
  --> φ : ℕ → V;  t : Trial k ω g e Δ vac nrm lo hi ν ρ (Λ + 2) φ
  obtain ⟨ψ, -, hψ⟩ := spread k (fun N => ω * N - e) g φ Λ
  --> ψ : St →₀ ℝ
  --> hψ : En (fun N => ω * ↑N - e) (fun x => 1) (fun x => g) ψ = ∑ x ∈ range (Λ + 1), site (fun N => ω * ↑N - e) g (↑(x + 1)) (φ (x + 1)) (φ (x + 2)) + 2 * ((ip 1) (φ (Λ + 1))) (φ (Λ + 2))
  have a := sum_le_sum fun x (m : x ∈ range (Λ + 1)) =>
    (t.en (x + 1) (by simpa using m)).2
  --> a : ∑ i ∈ range (Λ + 1), site (fun N => ω * ↑N - e) g (↑(i + 1)) (φ (i + 1)) (φ (i + 1 + 1)) ≤ ∑ i ∈ range (Λ + 1), hi
  have c := (le_abs_self _).trans (ip_abs zero_le_one (φ (Λ + 1)) (φ (Λ + 2)))
  --> c : ((ip 1) (φ (Λ + 1))) (φ (Λ + 2)) ≤ (((ip 1) (φ (Λ + 1))) (φ (Λ + 1)) + ((ip 1) (φ (Λ + 2))) (φ (Λ + 2))) / 2
  rw [t.norm _ (by omega), t.norm _ le_rfl] at c
  --> c : ((ip 1) (φ (Λ + 1))) (φ (Λ + 2)) ≤ (nrm + nrm) / 2
  simp only [sum_const, card_range, nsmul_eq_mul] at a
  --> a : ∑ i ∈ range (Λ + 1), site (fun N => ω * ↑N - e) g (↑(i + 1)) (φ (i + 1)) (φ (i + 1 + 1)) ≤ ↑(Λ + 1) * hi
  linarith [b ψ]

lemma temple (hg : 0 ≤ g) (hΔ : 0 ≤ Δ) (h : ∀ Λ, ∃ φ, Trial k ω g e Δ vac nrm lo hi ν ρ Λ φ)
    {δ : ℝ} (hδ : 0 < δ) (gap : PosP k (fun N => ω * N - e - (Δ N + δ)) g)
    (good : ρ ^ 2 < lo) : ∃ ε > 0, Bound ω g (e + ε) := by
  obtain ⟨ε, ε0, ε1, ε2⟩ : ∃ ε > 0, 2 * ε ≤ δ ∧ 2 * ε * nrm ≤ lo - ρ ^ 2 := by
    obtain ⟨a, a0, a1⟩ := exists_pos_mul_lt (sub_pos.2 good) |nrm|
    --> a : ℝ;  a0 : 0 < a;  a1 : |nrm| * a < lo - ρ ^ 2
    have := lt_min a0 hδ
    --> this : 0 < min a δ
    refine ⟨min a δ / 2, by positivity, by linarith [min_le_right a δ], ?_⟩
    --> ⊢ 2 * (min a δ / 2) * nrm ≤ lo - ρ ^ 2
    nlinarith [min_le_left a δ, le_abs_self nrm, abs_nonneg nrm]
  refine ⟨ε, ε0, fun ψ => ?_⟩
  --> ψ : St →₀ ℝ  ⊢ 0 ≤ En (fun N => ω * ↑N - (e + ε)) (fun x => 1) (fun x => g) ψ
  simp only [← sub_sub]
  --> ⊢ 0 ≤ En (fun N => ω * ↑N - e - ε) (fun x => 1) (fun x => g) ψ
  rw [En_sub]
  --> ⊢ 0 ≤ En (fun N => ω * ↑N - e) (fun x => 1) (fun x => g) ψ - ε * pair ψ ⇑ψ
  obtain ⟨u, f, hu⟩ := fiber k (fun N => ω * N - e) hg ψ
  --> u : ℕ → V;  f : ℝ
  --> hu : ∀ (x : ℕ), ((u x) fun₀ | ↑x => k) = f ∧ ((ip 1) (u x)) (u x) = pair ψ ⇑ψ ∧ site (fun N => ω * ↑N - e) g (↑x) (u x) (u (x + 1)) ≤ En (fun N => ω * ↑N - e) (fun x => 1) (fun x => g) ψ
  generalize En _ _ _ ψ = Q at hu ⊢
  --> Q : ℝ;  hu : ∀ (x : ℕ), ((u x) fun₀ | ↑x => k) = f ∧ ((ip 1) (u x)) (u x) = pair ψ ⇑ψ ∧ … ≤ Q
  --> ⊢ 0 ≤ Q - ε * pair ψ ⇑ψ
  generalize pair ψ ψ = U at hu ⊢
  --> U : ℝ;  hu : ∀ (x : ℕ), ((u x) fun₀ | ↑x => k) = f ∧ ((ip 1) (u x)) (u x) = U ∧ …  ⊢ 0 ≤ Q - ε * U
  refine bulk (K := 8 * U + 10 * (f ^ 2 / vac * nrm)) fun Λ => ?_
  --> Λ : ℕ  ⊢ 0 ≤ ↑(Λ + 1) * (Q - ε * U) + (8 * U + 10 * (f ^ 2 / vac * nrm))
  obtain ⟨φ, t⟩ := h (Λ + 2)
  --> φ : ℕ → V;  t : Trial k ω g e Δ vac nrm lo hi ν ρ (Λ + 2) φ
  obtain ⟨v, v0, rfl, hv⟩ := t.vacuum
  --> v : ℝ;  v0 : v ≠ 0;  hv : ∀ x ≤ Λ + 2, ((φ x) fun₀ | ↑x => k) = v
  --> h : ∀ (Λ : ℕ), ∃ φ, Trial k ω g e Δ (v ^ 2) nrm lo hi ν ρ Λ φ
  --> t : Trial k ω g e Δ (v ^ 2) nrm lo hi ν ρ (Λ + 2) φ
  --> ⊢ 0 ≤ ↑(Λ + 1) * (Q - ε * U) + (8 * U + 10 * (f ^ 2 / v ^ 2 * nrm))
  rw [← div_pow]
  --> ⊢ 0 ≤ ↑(Λ + 1) * (Q - ε * U) + (8 * U + 10 * ((f / v) ^ 2 * nrm))
  have fc : f = f / v * v := by field_simp
  generalize f / v = c at fc
  --> c : ℝ;  fc : f = c * v  ⊢ 0 ≤ ↑(Λ + 1) * (Q - ε * U) + (8 * U + 10 * (c ^ 2 * nrm))
  obtain ⟨χ, hχ⟩ : ∃ χ : ℕ → V, ∀ x, u x = χ x + c • φ x := ⟨fun x => u x - c • φ x, by simp⟩
  have χ0 (x) (m : x ≤ Λ + 2) : χ x (.single x k) = 0 := by
    simpa [hχ, hv x m, fc] using (hu x).1
  have size (x) (m : x ≤ Λ + 2) : ip 1 (χ x) (χ x) ≤ 2 * U + 2 * (c ^ 2 * nrm) ∧
      U ≤ 2 * ip 1 (χ x) (χ x) + 2 * (c ^ 2 * nrm) := by
    have a := (hu x).2.1
    --> a : ((ip 1) (u x)) (u x) = U
    have b := ip_nonneg zero_le_one (χ x + (2 * c) • φ x)
    --> b : 0 ≤ ((ip 1) (χ x + (2 * c) • φ x)) (χ x + (2 * c) • φ x)
    have d := ip_nonneg zero_le_one (χ x + (-c) • φ x)
    --> d : 0 ≤ ((ip 1) (χ x + -c • φ x)) (χ x + -c • φ x)
    simp only [hχ, map_add, map_smul, LinearMap.add_apply, LinearMap.smul_apply, smul_eq_mul,
      t.norm x m] at a b d
    --> a : ((ip 1) (χ x)) (χ x) + c * ((ip 1) (φ x)) (χ x) + c * (((ip 1) (χ x)) (φ x) + c * nrm) = U
    --> b : 0 ≤ ((ip 1) (χ x)) (χ x) + 2 * c * ((ip 1) (φ x)) (χ x) + 2 * c * (((ip 1) (χ x)) (φ x) + 2 * c * nrm)
    --> d : 0 ≤ ((ip 1) (χ x)) (χ x) + -c * ((ip 1) (φ x)) (χ x) + -c * (((ip 1) (χ x)) (φ x) + -c * nrm)
    constructor <;> linarith
  let J (x : ℕ) := 2 * ip 1 (χ (x + 1)) (c • φ x)
  have Jb (x) (m : x ≤ Λ + 1) : |ip 1 (χ (x + 1)) (c • φ x)| ≤ U + 3 / 2 * (c ^ 2 * nrm) := by
    refine (ip_abs zero_le_one _ _).trans ?_
    --> ⊢ (((ip 1) (χ (x + 1))) (χ (x + 1)) + ((ip 1) (c • φ x)) (c • φ x)) / 2 ≤ U + 3 / 2 * (c ^ 2 * nrm)
    simp only [map_smul, LinearMap.smul_apply, smul_eq_mul, t.norm x (by omega)]
    --> ⊢ (((ip 1) (χ (x + 1))) (χ (x + 1)) + c * (c * nrm)) / 2 ≤ U + 3 / 2 * (c ^ 2 * nrm)
    linarith [(size (x + 1) (by omega)).1]
  obtain ⟨ξ, ξ0, hξ⟩ := spread k (fun N => ω * N - e - (Δ N + δ)) g χ Λ
  --> ξ : St →₀ ℝ;  ξ0 : (∀ x ≤ Λ + 2, ((χ x) fun₀ | ↑x => k) = 0) → ∀ (x : ℤ), ξ (x, fun₀ | x => k) = 0
  --> hξ : En (fun N => ω * ↑N - e - (Δ N + δ)) (fun x => 1) (fun x => g) ξ = ∑ x ∈ range (Λ + 1), site (fun N => ω * ↑N - e - (Δ N + δ)) g (↑(x + 1)) (χ (x + 1)) (χ (x + 2)) + 2 * ((ip 1) (χ (Λ + 1))) (χ (Λ + 2))
  have step (x) (m : x ∈ range (Λ + 1)) :
      site (fun N => ω * N - e - (Δ N + δ)) g (x + 1 : ℕ) (χ (x + 1)) (χ (x + 2)) ≤
        (Q - ε * U) + (J (x + 1) - J x) := by
    rw [mem_range] at m
    --> m : x < Λ + 1
    have a1 : site (fun N => ω * N - e - (Δ N + δ)) g (x + 1 : ℕ) (χ (x + 1)) (χ (x + 2)) =
        site (fun N => ω * N - e) g (x + 1 : ℕ) (χ (x + 1)) (χ (x + 2)) -
          ip Δ (χ (x + 1)) (χ (x + 1)) - δ * ip 1 (χ (x + 1)) (χ (x + 1)) :=
      sums_eq (hsS ..) (((hsS ..).sub (hsI ..)).sub ((hsI ..).mul_left _)) fun n => by
        --> n : Cfg
        --> ⊢ (χ (x + 1)) n * ((ω * ↑(deg n) - e - (Δ (deg n) + δ)) * (χ (x + 1)) n - 2 * (χ (x + 2)) n - 2 * g * √(↑(n ↑(x + 1)) + 1) * (χ (x + 1)) (ad (↑(x + 1)) n)) = (χ (x + 1)) n * ((ω * ↑(deg n) - e) * (χ (x + 1)) n - 2 * (χ (x + 2)) n - 2 * g * √(↑(n ↑(x + 1)) + 1) * (χ (x + 1)) (ad (↑(x + 1)) n)) - (χ (x + 1)) n * (Δ (deg n) * (χ (x + 1)) n) - δ * ((χ (x + 1)) n * (1 (deg n) * (χ (x + 1)) n))
        simp only [Pi.one_apply]; /-> ⊢ … = … - δ * ((χ (x + 1)) n * (1 * (χ (x + 1)) n)) -/ ring
    have a2 := (hu (x + 1)).2.2
    --> a2 : site (fun N => ω * ↑N - e) g (↑(x + 1)) (u (x + 1)) (u (x + 1 + 1)) ≤ Q
    have a3 := mul_le_mul_of_nonneg_left (t.en (x + 1) (by omega)).1 (sq_nonneg c)
    --> a3 : c ^ 2 * lo ≤ c ^ 2 * site (fun N => ω * ↑N - e) g (↑(x + 1)) (φ (x + 1)) (φ (x + 1 + 1))
    have a4 := mul_le_mul_of_nonneg_left (t.res x (by omega) _ (χ0 (x + 1) (by omega)))
      (abs_nonneg c)
    --> a4 : |c| * |((ip fun N => ω * ↑N - e) (χ (x + 1))) (φ (x + 1)) - g * (((cp ↑(x + 1)) (χ (x + 1))) (φ (x + 1)) + ((cp ↑(x + 1)) (φ (x + 1))) (χ (x + 1))) - ((ip 1) (χ (x + 1))) (φ x) - ((ip 1) (χ (x + 1))) (φ (x + 2))| ≤ |c| * (ρ * √(((ip Δ) (χ (x + 1))) (χ (x + 1))))
    rw [← abs_mul, abs_le] at a4
    have a5 := two_mul_le_add_sq (|c| * ρ) √(ip Δ (χ (x + 1)) (χ (x + 1)))
    --> a5 : 2 * (|c| * ρ) * √(((ip Δ) (χ (x + 1))) (χ (x + 1))) ≤ (|c| * ρ) ^ 2 + √(((ip Δ) (χ (x + 1))) (χ (x + 1))) ^ 2
    rw [mul_pow, sq_abs, Real.sq_sqrt (ip_nonneg hΔ _)] at a5
    --> a5 : 2 * (|c| * ρ) * √(((ip Δ) (χ (x + 1))) (χ (x + 1))) ≤ c ^ 2 * ρ ^ 2 + ((ip Δ) (χ (x + 1))) (χ (x + 1))
    have a6 := mul_le_mul_of_nonneg_left (size (x + 1) (by omega)).2 ε0.le
    --> a6 : ε * U ≤ ε * (2 * ((ip 1) (χ (x + 1))) (χ (x + 1)) + 2 * (c ^ 2 * nrm))
    have a7 := mul_le_mul_of_nonneg_right ε1 (ip_nonneg zero_le_one (χ (x + 1)))
    --> a7 : 2 * ε * ((ip 1) (χ (x + 1))) (χ (x + 1)) ≤ δ * ((ip 1) (χ (x + 1))) (χ (x + 1))
    have a8 := mul_le_mul_of_nonneg_right ε2 (sq_nonneg c)
    --> a8 : 2 * ε * nrm * c ^ 2 ≤ (lo - ρ ^ 2) * c ^ 2
    rw [a1]
    --> ⊢ site (fun N => ω * ↑N - e) g (↑(x + 1)) (χ (x + 1)) (χ (x + 2)) - ((ip Δ) (χ (x + 1))) (χ (x + 1)) - δ * ((ip 1) (χ (x + 1))) (χ (x + 1)) ≤ Q - ε * U + (J (x + 1) - J x)
    simp only [J, site, hχ, map_add, map_smul, LinearMap.add_apply, LinearMap.smul_apply,
      smul_eq_mul, ip_comm _ (φ _) (χ _)] at a2 a3 ⊢
    --> a3 : c ^ 2 * lo ≤ c ^ 2 * (((ip fun N => ω * ↑N - e) (φ (x + 1))) (φ (x + 1)) - 2 * ((ip 1) (φ (x + 1))) (φ (x + 1 + 1)) - 2 * g * ((cp ↑(x + 1)) (φ (x + 1))) (φ (x + 1)))
    --> ⊢ ((ip fun N => ω * ↑N - e) (χ (x + 1))) (χ (x + 1)) - 2 * ((ip 1) (χ (x + 1))) (χ (x + 2)) - 2 * g * ((cp ↑(x + 1)) (χ (x + 1))) (χ (x + 1)) - ((ip Δ) (χ (x + 1))) (χ (x + 1)) - … ≤ Q - ε * U + (2 * (c * ((ip 1) (χ (x + 1 + 1))) (φ (x + 1))) - 2 * (c * ((ip 1) (χ (x + 1))) (φ x)))
    linarith [a4.1]
  have a := sum_le_sum step
  --> a : ∑ i ∈ range (Λ + 1), site (fun N => ω * ↑N - e - (Δ N + δ)) g (↑(i + 1)) (χ (i + 1)) (χ (i + 2)) ≤ ∑ i ∈ range (Λ + 1), (Q - ε * U + (J (i + 1) - J i))
  rw [sum_add_distrib, sum_range_sub, sum_const, card_range, nsmul_eq_mul] at a
  --> a : … ≤ ↑(Λ + 1) * (Q - ε * U) + (J (Λ + 1) - J 0)
  have b := (le_abs_self _).trans (ip_abs zero_le_one (χ (Λ + 1)) (χ (Λ + 2)))
  --> b : ((ip 1) (χ (Λ + 1))) (χ (Λ + 2)) ≤ (((ip 1) (χ (Λ + 1))) (χ (Λ + 1)) + ((ip 1) (χ (Λ + 2))) (χ (Λ + 2))) / 2
  simp only [J] at a
  --> a : … ≤ ↑(Λ + 1) * (Q - ε * U) + (2 * ((ip 1) (χ (Λ + 1 + 1))) (c • φ (Λ + 1)) - 2 * ((ip 1) (χ (0 + 1))) (c • φ 0))
  linarith [gap ξ (ξ0 χ0), (size (Λ + 1) (by omega)).1, (size (Λ + 2) le_rfl).1,
    (abs_le.1 (Jb 0 (by omega))).1, (abs_le.1 (Jb (Λ + 1) le_rfl)).2]

/-- If each bound on the way can be improved a little, the last one holds. -/
lemma climb {a b : ℝ} (ha : Bound ω g a)
    (h : ∀ E, a ≤ E → E < b → Bound ω g E → ∃ ε > 0, Bound ω g (E + ε)) : Bound ω g b := by
  by_contra nb
  --> nb : ¬Bound ω g b  ⊢ False
  have lt (E) (hE : Bound ω g E) : E < b := not_le.1 fun c => nb (hE.mono c)
  have bdd : BddAbove {E | Bound ω g E} := ⟨b, fun E m => (lt E m).le⟩
  have cl : IsClosed {E | Bound ω g E} := by
    simp only [Bound, Pos, En_sub, Set.ofPred_forall]
    --> ⊢ IsClosed (⋂ i, {x | 0 ≤ En (fun N => ω * ↑N) (fun x => 1) (fun x => g) i - x * pair i ⇑i})
    exact isClosed_iInter fun ψ => isClosed_le continuous_const (by fun_prop)
  have m := cl.csSup_mem ⟨a, ha⟩ bdd
  --> m : sSup {E | Bound ω g E} ∈ {E | Bound ω g E}
  obtain ⟨ε, p, q⟩ := h _ (le_csSup bdd ha) (lt _ m) m
  --> ε : ℝ;  p : ε > 0;  q : Bound ω g (sSup {E | Bound ω g E} + ε)
  linarith [le_csSup bdd q]

lemma rung (hg : 0 ≤ g) (hΔ : 0 ≤ Δ) (h : ∀ Λ, ∃ φ, Trial k ω g e Δ vac nrm lo hi ν ρ Λ φ)
    (hν : 0 ≤ ν) (hρ : 0 ≤ ρ) {δ a b : ℝ} (hδ : 0 < δ)
    (gap : ∀ E < b, Bound ω g E → PosP k (fun N => ω * N - E - (Δ N + δ)) g)
    (ga : (ρ + |e - a| * ν) ^ 2 < lo + (e - a) * nrm)
    (gb : (ρ + |e - b| * ν) ^ 2 < lo + (e - b) * nrm) (ha : Bound ω g a) : Bound ω g b := by
  refine climb ha fun E l r hE => temple hg hΔ (fun Λ => (h Λ).imp fun _ t => t.move E) hδ
    (gap E r hE) ?_
  --> E : ℝ;  l : a ≤ E;  r : E < b;  hE : Bound ω g E  ⊢ (ρ + |e - E| * ν) ^ 2 < lo + (e - E) * nrm
  obtain ⟨s, t, s0, t0, st, rfl⟩ := (Convex.mem_Ico (l.trans_lt r)).1 ⟨l, r⟩
  --> s t : ℝ;  s0 : 0 < s;  t0 : 0 ≤ t;  st : s + t = 1;  l : a ≤ s * a + t * b;  r : s * a + t * b < b
  --> hE : Bound ω g (s * a + t * b)
  --> ⊢ (ρ + |e - (s * a + t * b)| * ν) ^ 2 < lo + (e - (s * a + t * b)) * nrm
  obtain rfl : t = 1 - s := by linarith
  --> ⊢ (ρ + |e - (s * a + (1 - s) * b)| * ν) ^ 2 < lo + (e - (s * a + (1 - s) * b)) * nrm
  have : |e - (s * a + (1 - s) * b)| ≤ s * |e - a| + (1 - s) * |e - b| := by
    rw [show e - (s * a + (1 - s) * b) = s * (e - a) + (1 - s) * (e - b) by ring]
    --> ⊢ |s * (e - a) + (1 - s) * (e - b)| ≤ s * |e - a| + (1 - s) * |e - b|
    refine (abs_add_le _ _).trans ?_
    --> ⊢ |s * (e - a)| + |(1 - s) * (e - b)| ≤ s * |e - a| + (1 - s) * |e - b|
    rw [abs_mul, abs_mul, abs_of_pos s0, abs_of_nonneg t0]
  grw [this]
  --> ⊢ (ρ + (s * |e - a| + (1 - s) * |e - b|) * ν) ^ 2 < lo + (e - (s * a + (1 - s) * b)) * nrm
  linarith [mul_lt_mul_of_pos_left ga s0, mul_le_mul_of_nonneg_left gb.le t0,
    mul_nonneg (mul_nonneg s0.le t0) (sq_nonneg ((|e - a| - |e - b|) * ν))]

end Holstein
end

/-! ## Matrix product states -/

noncomputable section
namespace Holstein
open Finset MvPolynomial

/-- Phonon states as polynomials, so that tensor products are products. -/
abbrev P := MvPolynomial ℤ ℝ

def toV : P →ₗ[ℝ] V := (AddMonoidAlgebra.coeffLinearEquiv ℝ).toLinearMap
lemma toV_apply (p : P) (n : Cfg) : toV p n = coeff n p := rfl

def Sp (Q : Cfg → Prop) : Submodule ℝ P := restrictSupport ℝ {n | Q n}
lemma mem_Sp {Q} {p : P} : p ∈ Sp Q ↔ ∀ n, coeff n p ≠ 0 → Q n := by
  simp [Sp, mem_restrictSupport_iff, Set.subset_def]

lemma Sp_mul {Q Q' Q'' : Cfg → Prop} {p q : P} (hp : p ∈ Sp Q) (hq : q ∈ Sp Q')
    (h : ∀ n m, Q n → Q' m → Q'' (n + m)) : p * q ∈ Sp Q'' := by
  rw [mem_Sp] at *
  --> hp : ∀ (n : ℤ →₀ ℕ), coeff n p ≠ 0 → Q n;  hq : ∀ (n : ℤ →₀ ℕ), coeff n q ≠ 0 → Q' n
  --> ⊢ ∀ (n : ℤ →₀ ℕ), coeff n (p * q) ≠ 0 → Q'' n
  intro n hn
  --> n : ℤ →₀ ℕ;  hn : coeff n (p * q) ≠ 0
  obtain ⟨a, ha, b, hb, rfl⟩ := Finset.mem_add.1 (support_mul p q (mem_support_iff.2 hn))
  --> a : ℤ →₀ ℕ;  ha : a ∈ support p;  b : ℤ →₀ ℕ;  hb : b ∈ support q;  hn : coeff (a + b) (p * q) ≠ 0
  --> ⊢ Q'' (a + b)
  exact h _ _ (hp _ (mem_support_iff.1 ha)) (hq _ (mem_support_iff.1 hb))

lemma Sp_pow {Q : Cfg → Prop} {x : ℤ} {n : ℕ} (h : Q (Finsupp.single x n)) : X x ^ n ∈ Sp Q := by
  rw [X_pow_eq_monomial]; /-> ⊢ (monomial fun₀ | x => n) 1 ∈ Sp Q -/ exact monomial_mem_restrictSupport _ |>.2 (.inl h)

lemma ip_monomial (n m : Cfg) :
    ip 1 (toV (monomial n 1)) (toV (monomial m 1)) = if n = m then 1 else 0 :=
  sums_eq (hsI ..) (hasSum_ite_eq n _) fun k => by
    --> ⊢ (toV ((monomial n) 1)) k * (1 (deg k) * (toV ((monomial m) 1)) k) = if k = n then if n = m then 1 else 0 else 0
    simp only [toV_apply, coeff_monomial, Pi.one_apply]; /-> ⊢ (if n = k then 1 else 0) * (1 * if m = k then 1 else 0) = if k = n then if n = m then 1 else 0 else 0 -/ grind

def Hom (N : ℕ) (S : Set ℤ) := Sp fun n => deg n = N ∧ ∀ y ∉ S, n y = 0

lemma ip_hom {N S} {p : P} (hp : p ∈ Hom N S) (w χ) : ip w χ (toV p) = w N * ip 1 χ (toV p) :=
  sums_eq (hsI ..) ((hsI ..).mul_left _) fun n => by
    --> ⊢ χ n * (w (deg n) * (toV p) n) = w N * (χ n * (1 (deg n) * (toV p) n))
    by_cases e : toV p n = 0
    --> e : (toV p) n = 0
    · simp [e]
    --> e : ¬(toV p) n = 0
    · rw [(mem_Sp.1 hp n e).1, Pi.one_apply]; /-> ⊢ χ n * (w N * (toV p) n) = w N * (χ n * (1 * (toV p) n)) -/ ring

lemma Sp_ext {Q} {p : P} (hp : p ∈ Sp Q) (f g : P → ℝ) (hf : IsLinearMap ℝ f)
    (hg : IsLinearMap ℝ g) (h : ∀ n, Q n → f (monomial n 1) = g (monomial n 1)) : f p = g p := by
  rw [Sp, restrictSupport_eq_span] at hp
  --> hp : p ∈ Submodule.span ℝ ((fun x => (monomial x) 1) '' {n | Q n})
  exact LinearMap.eqOn_span (f := hf.mk') (g := hg.mk') (by rintro _ ⟨n, m, rfl⟩; exact h n m) hp

lemma ip_mul {a b c d S T} {p p' q q' : P} (hp : p ∈ Hom a S) (hp' : p' ∈ Hom b S)
    (hq : q ∈ Hom c T) (hq' : q' ∈ Hom d T) (h : ∀ y, y ∉ S ∨ y ∉ T) :
    ip 1 (toV (p * q)) (toV (p' * q')) = ip 1 (toV p) (toV p') * ip 1 (toV q) (toV q') := by
  let f (p p' q q' : P) := ip 1 (toV (p * q)) (toV (p' * q'))
  let g (p p' q q' : P) := ip 1 (toV p) (toV p') * ip 1 (toV q) (toV q')
  refine Sp_ext hp (f · p' q q') (g · p' q q') ?_ ?_ fun n hn =>
    Sp_ext hp' (f _ · q q') (g _ · q q') ?_ ?_ fun n' hn' =>
    Sp_ext hq (f _ _ · q') (g _ _ · q') ?_ ?_ fun m hm =>
    Sp_ext hq' (f _ _ _ ·) (g _ _ _ ·) ?_ ?_ fun m' hm' => ?_
  --> ⊢ IsLinearMap ℝ fun x => f x p' q q'
  iterate 8 constructor <;> intros <;> simp [f, g, add_mul, mul_add, mul_assoc, mul_left_comm]
  --> n : Cfg;  hn : deg n = a ∧ ∀ y ∉ S, n y = 0;  n' : Cfg;  hn' : deg n' = b ∧ ∀ y ∉ S, n' y = 0
  --> m : Cfg;  hm : deg m = c ∧ ∀ y ∉ T, m y = 0;  m' : Cfg;  hm' : deg m' = d ∧ ∀ y ∉ T, m' y = 0
  --> ⊢ f ((monomial n) 1) ((monomial n') 1) ((monomial m) 1) ((monomial m') 1) = g ((monomial n) 1) ((monomial n') 1) ((monomial m) 1) ((monomial m') 1)
  have : n + m = n' + m' ↔ n = n' ∧ m = m' := by
    simp only [Finsupp.ext_iff, ← forall_and, Finsupp.add_apply]
    --> ⊢ (∀ (a : ℤ), n a + m a = n' a + m' a) ↔ ∀ (x : ℤ), n x = n' x ∧ m x = m' x
    refine forall_congr' fun y => ?_
    --> y : ℤ  ⊢ n y + m y = n' y + m' y ↔ n y = n' y ∧ m y = m' y
    rcases h y with e | e
    --> e : y ∉ S
    · simp [hn.2 y e, hn'.2 y e]
    --> e : y ∉ T
    · simp [hm.2 y e, hm'.2 y e]
  simp only [f, g, monomial_mul, mul_one, ip_monomial, this, ite_zero_mul_ite_zero]

/-- An orthonormal family on the sites `S`, with definite phonon numbers. -/
structure ONF {ι : Type} [DecidableEq ι] (num : ι → ℕ) (S : Set ℤ) (v : ι → P) : Prop where
  mem : ∀ i, v i ∈ Hom (num i) S
  orth : ∀ i j, ip 1 (toV (v i)) (toV (v j)) = if i = j then 1 else 0

variable {ι κ : Type} [DecidableEq ι] [DecidableEq κ]

lemma ONF.mul {a : ι → ℕ} {b : κ → ℕ} {S T U u v} (hu : ONF a S u) (hv : ONF b T v)
    (h : ∀ y, y ∉ S ∨ y ∉ T) (hU : ∀ y ∉ U, y ∉ S ∧ y ∉ T) :
    ONF (fun i : ι × κ => a i.1 + b i.2) U fun i => u i.1 * v i.2 where
  mem i := Sp_mul (hu.mem _) (hv.mem _) fun n m hn hm =>
    ⟨by rw [← hn.1, ← hm.1]; simp [deg], fun y e => by simp [hn.2 y (hU y e).1, hm.2 y (hU y e).2]⟩
  orth i j := by
    --> ⊢ ((ip 1) (toV (u i.1 * v i.2))) (toV (u j.1 * v j.2)) = if i = j then 1 else 0
    simp only [ip_mul (hu.mem _) (hu.mem _) (hv.mem _) (hv.mem _) h, hu.orth, hv.orth,
      ite_zero_mul_ite_zero, mul_one, Prod.ext_iff]

lemma ONF.pow (x : ι → ℤ) (num : ι → ℕ) (S : Set ℤ) (hx : ∀ i, x i ∈ S)
    (h : Function.Injective fun i => Finsupp.single (x i) (num i)) :
    ONF num S fun i => X (x i) ^ num i where
  mem i := Sp_pow ⟨by simp [deg], fun y e => Finsupp.single_eq_of_ne fun c => e (c ▸ hx i)⟩
  orth i j := by simp only [X_pow_eq_monomial, ip_monomial, h.eq_iff]

lemma ONF.site (x : ℤ) : ONF (fun n : ℕ => n) {x} fun n => X x ^ n :=
  ONF.pow (fun _ => x) _ _ (by simp) (Finsupp.single_injective x)

lemma ONF.ip_sum {num : ι → ℕ} {S v} (h : ONF num S v) (I : Finset ι) (w) (a b : ι → ℝ) :
    ip w (toV (∑ i ∈ I, a i • v i)) (toV (∑ i ∈ I, b i • v i)) = ∑ i ∈ I, w (num i) * a i * b i := by
  simp only [map_sum, map_smul, LinearMap.sum_apply, LinearMap.smul_apply, smul_eq_mul]
  --> ⊢ ∑ x ∈ I, b x * ∑ x_1 ∈ I, a x_1 * ((ip w) (toV (v x_1))) (toV (v x)) = ∑ i ∈ I, w (num i) * a i * b i
  refine sum_congr rfl fun i m => ?_
  --> i : ι;  m : i ∈ I  ⊢ b i * ∑ x ∈ I, a x * ((ip w) (toV (v x))) (toV (v i)) = w (num i) * a i * b i
  simp only [ip_hom (h.mem i) w, h.orth]
  --> ⊢ b i * ∑ x ∈ I, a x * (w (num i) * if x = i then 1 else 0) = w (num i) * a i * b i
  simp [m]; /-> ⊢ b i * (a i * w (num i)) = w (num i) * a i * b i -/ ring

variable [Fintype ι]

/-- The tensor that adds a site to a half chain. -/
structure Iso (S : ℕ) (num : ι → ℕ) (A : ι → ℕ → ι → ℝ) : Prop where
  one : ∀ i j, num i = 0 → num j = 0 → i = j
  count : ∀ c n b, num c ≠ n + num b → A c n b = 0
  orth : ∀ c c', ∑ n ∈ range (S + 1), ∑ b, A c n b * A c' n b = if c = c' then 1 else 0

variable {S : ℕ} {num : ι → ℕ} {A : ι → ℕ → ι → ℝ}

lemma Iso.half (h : Iso S num A) (pos : ℤ → ℤ) (inv : ∀ x, pos (pos x) = x) :
    ∃ L : ℕ → ι → P, (∀ k : ℕ, ONF num {y | pos y < k} (L k)) ∧ ∀ k c,
      L (k + 1) c = ∑ n ∈ range (S + 1), ∑ b, A c n b • (X (pos k) ^ n * L k b) := by
  obtain ⟨f, hf⟩ := exists_injective_nat ι
  --> f : ι → ℕ;  hf : Function.Injective f
  have inj := Function.Involutive.injective inv
  --> inj : Function.Injective pos
  let L : ℕ → ι → P := fun k => Nat.rec (fun i => X (pos (-1 - f i)) ^ num i)
    (fun k L c => ∑ n ∈ range (S + 1), ∑ b, A c n b • (X (pos k) ^ n * L b)) k
  refine ⟨L, fun k => ?_, fun _ _ => rfl⟩
  --> k : ℕ  ⊢ ONF num {y | pos y < ↑k} (L k)
  induction k with
  | zero =>
    --> ⊢ ONF num {y | pos y < ↑0} (L 0)
    refine ONF.pow _ _ _ (fun i => by simp [inv]; omega) fun i j e => ?_
    --> i j : ι
    --> e : (fun i => fun₀ | pos (-1 - ↑(f i)) => num i) i = (fun i => fun₀ | pos (-1 - ↑(f i)) => num i) j
    --> ⊢ i = j
    rcases (Finsupp.single_eq_single_iff ..).1 e with e | e
    --> e : pos (-1 - ↑(f i)) = pos (-1 - ↑(f j)) ∧ num i = num j
    · exact hf (by have := inj e.1; /-> this : -1 - ↑(f i) = -1 - ↑(f j)  ⊢ f i = f j -/ omega)
    --> e : num i = 0 ∧ num j = 0
    · exact h.one _ _ e.1 e.2
  | succ k ih =>
    --> ih : ONF num {y | pos y < ↑k} (L k)  ⊢ ONF num {y | pos y < ↑(k + 1)} (L (k + 1))
    have o := (ONF.site (pos k)).mul (U := {y | pos y < (k + 1 : ℕ)}) ih
      (fun y => by by_cases e : y = pos k <;> simp [e, inv])
      (fun y => by by_cases e : y = pos k <;> simp [e, inv]; /-> y : ℤ;  e : ¬y = pos ↑k  ⊢ ↑k < pos y → ↑k ≤ pos y -/ omega)
    --> o : ONF (fun i => i.1 + num i.2) {y | pos y < ↑(k + 1)} fun i => X (pos ↑k) ^ i.1 * L k i.2
    have e (c) : L (k + 1) c =
        ∑ i ∈ range (S + 1) ×ˢ univ, A c i.1 i.2 • (X (pos k) ^ i.1 * L k i.2) := by
      rw [sum_product]
    refine ⟨fun c => ?_, fun c c' => ?_⟩
    --> c : ι  ⊢ L (k + 1) c ∈ Hom (num c) {y | pos y < ↑(k + 1)}
    · rw [e]
      --> ⊢ ∑ i ∈ range (S + 1) ×ˢ univ, A c i.1 i.2 • (X (pos ↑k) ^ i.1 * L k i.2) ∈ Hom (num c) {y | pos y < ↑(k + 1)}
      refine Submodule.sum_mem _ fun i _ => ?_
      --> i : ℕ × ι;  x✝ : i ∈ range (S + 1) ×ˢ univ
      by_cases z : num c = i.1 + num i.2
      --> z : num c = i.1 + num i.2
      · exact z ▸ Submodule.smul_mem _ _ (o.mem i)
      --> z : ¬num c = i.1 + num i.2
      · simp [h.count _ _ _ z]
    --> c c' : ι  ⊢ ((ip 1) (toV (L (k + 1) c))) (toV (L (k + 1) c')) = if c = c' then 1 else 0
    · rw [e, e, o.ip_sum, sum_product, ← h.orth]; /-> ⊢ ∑ x ∈ range (S + 1), ∑ y, 1 ((x, y).1 + num (x, y).2) * A c (x, y).1 (x, y).2 * A c' (x, y).1 (x, y).2 = ∑ n ∈ range (S + 1), ∑ b, A c n b * A c' n b -/ simp

abbrev Tensor (ι : Type) := ι → ℕ → ι → ℝ

def tip (S : ℕ) (num : ι → ℕ) (w : ℕ → ℝ) (C D : Tensor ι) : ℝ :=
  ∑ a, ∑ n ∈ range (S + 1), ∑ b, w (num a + n + num b) * C a n b * D a n b
def mip (num : ι → ℕ) (w : ℕ → ℝ) (M N : ι → ι → ℝ) : ℝ :=
  ∑ a, ∑ c, w (num a + num c) * M a c * N a c
def expand (A : Tensor ι) (M : ι → ι → ℝ) : Tensor ι := fun a n b => ∑ c, M a c * A c n b
def proj (S : ℕ) (A C : Tensor ι) (a c : ι) : ℝ := ∑ n ∈ range (S + 1), ∑ b, C a n b * A c n b
def unit (i : ι) (k : ℕ) : Tensor ι := fun a n b => if b = i ∧ n = k ∧ a = i then 1 else 0
def mirror (C : Tensor ι) : Tensor ι := fun a n b => C b n a
/-- The part of `H - e` that doesn't move the electron. -/
def stay (num : ι → ℕ) (d : ℕ → ℝ) (g : ℝ) (C : Tensor ι) : Tensor ι := fun a n b =>
  d (num a + n + num b) * C a n b - g * (√(n + 1 : ℝ) * C a (n + 1) b + √(n : ℝ) * C a (n - 1) b)

lemma ladder {x : ℤ} {q : P} (hq : q ∈ Sp fun m => m x = 0) (χ : V) (n : ℕ) :
    cp x χ (toV (X x ^ n * q)) + cp x (toV (X x ^ n * q)) χ =
      √(n : ℝ) * ip 1 χ (toV (X x ^ (n - 1) * q)) +
        √(n + 1 : ℝ) * ip 1 χ (toV (X x ^ (n + 1) * q)) := by
  have occ (n m) : toV (X x ^ n * q) m ≠ 0 → m x = n :=
    mem_Sp.1 (Sp_mul (Q'' := fun m => m x = n) (Sp_pow (Q := fun m => m x = n) (by simp)) hq
      (by intro a b ha hb; simp [ha, hb])) m
  have up (n m) : toV (X x ^ (n + 1) * q) (ad x m) = toV (X x ^ n * q) m := by
    rw [show X x ^ (n + 1) * q = X x ^ n * q * X x by ring]; /-> ⊢ (toV (X x ^ n * q * X x)) (ad x m) = (toV (X x ^ n * q)) m -/ exact coeff_mul_X ..
  congr 1
  --> ⊢ ((cp x) χ) (toV (X x ^ n * q)) = √↑n * ((ip 1) χ) (toV (X x ^ (n - 1) * q))
  · refine sums_eq (hsC ..) ((hsI ..).mul_left _) fun m => ?_
    --> m : Cfg
    --> ⊢ χ m * (√(↑(m x) + 1) * (toV (X x ^ n * q)) (ad x m)) = √↑n * (χ m * (1 (deg m) * (toV (X x ^ (n - 1) * q)) m))
    cases n with
    --> ⊢ χ m * (√(↑(m x) + 1) * (toV (X x ^ 0 * q)) (ad x m)) = √↑0 * (χ m * (1 (deg m) * (toV (X x ^ (0 - 1) * q)) m))
    | zero => rw [not_not.1 (mt (occ 0 (ad x m)) (by simp))]; /-> ⊢ χ m * (√(↑(m x) + 1) * 0) = √↑0 * (χ m * (1 (deg m) * (toV (X x ^ (0 - 1) * q)) m)) -/ simp
    | succ n =>
      --> ⊢ χ m * (√(↑(m x) + 1) * (toV (X x ^ (n + 1) * q)) (ad x m)) = √↑(n + 1) * (χ m * (1 (deg m) * (toV (X x ^ (n + 1 - 1) * q)) m))
      rw [up, Nat.add_sub_cancel]
      --> ⊢ χ m * (√(↑(m x) + 1) * (toV (X x ^ n * q)) m) = √↑(n + 1) * (χ m * (1 (deg m) * (toV (X x ^ n * q)) m))
      by_cases e : toV (X x ^ n * q) m = 0
      --> e : (toV (X x ^ n * q)) m = 0
      · simp [e]
      --> e : ¬(toV (X x ^ n * q)) m = 0
      · rw [occ _ _ e, Pi.one_apply]; push_cast; /-> ⊢ χ m * (√(↑n + 1) * (toV (X x ^ n * q)) m) = √(↑n + 1) * (χ m * (1 * (toV (X x ^ n * q)) m)) -/ ring
  --> ⊢ ((cp x) (toV (X x ^ n * q))) χ = √(↑n + 1) * ((ip 1) χ) (toV (X x ^ (n + 1) * q))
  · refine sums_eq (hsC ..) ((reindex (hsI ..) (ad x) (rm x) (by simp) fun m e => ad_rm ?_).mul_left _)
      fun m => ?_
    --> m : Cfg;  e : χ m * (1 (deg m) * (toV (X x ^ (n + 1) * q)) m) ≠ 0  ⊢ m x ≠ 0
    · rw [occ _ _ (right_ne_zero_of_mul (right_ne_zero_of_mul e))]; /-> ⊢ n + 1 ≠ 0 -/ simp
    --> m : Cfg
    --> ⊢ (toV (X x ^ n * q)) m * (√(↑(m x) + 1) * χ (ad x m)) = √(↑n + 1) * (χ (ad x m) * (1 (deg (ad x m)) * (toV (X x ^ (n + 1) * q)) (ad x m)))
    · simp only [up]
      --> ⊢ … = √(↑n + 1) * (χ (ad x m) * (1 (deg (ad x m)) * (toV (X x ^ n * q)) m))
      by_cases e : toV (X x ^ n * q) m = 0
      --> e : (toV (X x ^ n * q)) m = 0
      · simp [e]
      --> e : ¬(toV (X x ^ n * q)) m = 0
      · rw [occ _ _ e, Pi.one_apply]; /-> ⊢ (toV (X x ^ n * q)) m * (√(↑n + 1) * χ (ad x m)) = √(↑n + 1) * (χ (ad x m) * (1 * (toV (X x ^ n * q)) m)) -/ ring

lemma by_parts (C y : ℕ → ℝ) (S : ℕ) :
    ∑ n ∈ range (S + 1), C n * (√(n : ℝ) * y (n - 1) + √(n + 1 : ℝ) * y (n + 1)) =
    ∑ n ∈ range (S + 1), (√(n + 1 : ℝ) * C (n + 1) + √(n : ℝ) * C (n - 1)) * y n +
      √(S + 1 : ℝ) * (C S * y (S + 1) - C (S + 1) * y S) := by
  induction S with
  --> ⊢ ∑ n ∈ range (0 + 1), … = ∑ n ∈ range (0 + 1), … + √(↑0 + 1) * (C 0 * y (0 + 1) - C (0 + 1) * y 0)
  | zero => simp
  --> ih : ∑ n ∈ range (S + 1), C n * (√↑n * y (n - 1) + √(↑n + 1) * y (n + 1)) = ∑ n ∈ range (S + 1), (√(↑n + 1) * C (n + 1) + √↑n * C (n - 1)) * y n + √(↑S + 1) * (C S * y (S + 1) - C (S + 1) * y S)
  --> ⊢ ∑ n ∈ range (S + 1 + 1), … = ∑ n ∈ range (S + 1 + 1), … + √(↑(S + 1) + 1) * (C (S + 1) * y (S + 1 + 1) - C (S + 1 + 1) * y (S + 1))
  | succ S ih => rw [sum_range_succ, ih, sum_range_succ _ (S + 1)]; simp; /-> ⊢ ∑ n ∈ range (S + 1), … + √(↑S + 1) * (C S * y (S + 1) - C (S + 1) * y S) + C (S + 1) * (√(↑S + 1) * y S + √(↑S + 1 + 1) * y (S + 1 + 1)) = ∑ n ∈ range (S + 1), (√(↑n + 1) * C (n + 1) + √↑n * C (n - 1)) * y n + (√(↑S + 1 + 1) * C (S + 1 + 1) + √(↑S + 1) * C S) * y (S + 1) + √(↑S + 1 + 1) * … -/ ring

/-- What the isometry leaves out is orthogonal to its range, whatever is on the other sites. -/
lemma perp {T T' U : Set ℤ} {O I J : ι → P} {y : ℤ} (oO : ONF num T O) (oI : ONF num T' I)
    (oJ : ONF num U J) (h1 : y ∉ T') (h2 : ∀ z ∉ U, z ≠ y ∧ z ∉ T') (h3 : ∀ z, z ∉ T ∨ z ∉ U)
    (hJ : ∀ c, J c = ∑ n ∈ range (S + 1), ∑ b, A c n b • (X y ^ n * I b))
    {D : Tensor ι} (hD : proj S A D = 0) {N : ℕ} {p : P} (hp : p ∈ Hom N T) (w c) :
    ip w (toV (p * J c))
      (toV (∑ a, ∑ n ∈ range (S + 1), ∑ b, D a n b • (O a * (X y ^ n * I b)))) = 0 := by
  have o := (ONF.site y).mul (U := U) oI (fun z => by by_cases e : z = y <;> simp [e, h1]) h2
  --> o : ONF (fun i => i.1 + num i.2) U fun i => X y ^ i.1 * I i.2
  have m : p * J c ∈ Hom (N + num c) Set.univ := Sp_mul hp (oJ.mem c) fun n m hn hm =>
    ⟨by rw [← hn.1, ← hm.1]; simp [deg], by simp⟩
  rw [ip_comm, ip_hom m, ip_comm]
  --> ⊢ w (N + num c) * ((ip 1) (toV (p * J c))) … = 0
  refine mul_eq_zero_of_right _ ?_
  --> ⊢ ((ip 1) (toV (p * J c))) (toV (∑ a, ∑ n ∈ range (S + 1), ∑ b, D a n b • (O a * (X y ^ n * I b)))) = 0
  simp only [map_sum, map_smul, smul_eq_mul]
  --> ⊢ ∑ x, ∑ x_1 ∈ range (S + 1), ∑ x_2, D x x_1 x_2 * ((ip 1) (toV (p * J c))) (toV (O x * (X y ^ x_1 * I x_2))) = 0
  refine sum_eq_zero fun a _ => ?_
  --> a : ι;  x✝ : a ∈ univ
  --> ⊢ ∑ x ∈ range (S + 1), ∑ x_1, D a x x_1 * ((ip 1) (toV (p * J c))) (toV (O a * (X y ^ x * I x_1))) = 0
  trans ip 1 (toV p) (toV (O a)) * proj S A D a c
  --> ⊢ … = ((ip 1) (toV p)) (toV (O a)) * proj S A D a c
  · simp only [proj, mul_sum]
    --> ⊢ … = ∑ x ∈ range (S + 1), ∑ i, ((ip 1) (toV p)) (toV (O a)) * (D a x i * A c x i)
    refine sum_congr rfl fun n hn => sum_congr rfl fun b _ => ?_
    --> n : ℕ;  hn : n ∈ range (S + 1);  b : ι;  x✝ : b ∈ univ
    --> ⊢ D a n b * ((ip 1) (toV (p * J c))) (toV (O a * (X y ^ n * I b))) = ((ip 1) (toV p)) (toV (O a)) * (D a n b * A c n b)
    rw [ip_mul hp (oO.mem a) (oJ.mem c) (o.mem (n, b)) h3, hJ]
    --> ⊢ D a n b * (((ip 1) (toV p)) (toV (O a)) * ((ip 1) (toV (∑ n ∈ range (S + 1), ∑ b, A c n b • (X y ^ n * I b)))) (toV (X y ^ (n, b).1 * I (n, b).2))) = …
    have e (n' b') := o.orth (n', b') (n, b)
    --> e : ∀ (n' : ℕ) (b' : ι), ((ip 1) (toV (X y ^ (n', b').1 * I (n', b').2))) (toV (X y ^ (n, b).1 * I (n, b).2)) = if (n', b') = (n, b) then 1 else 0
    simp only [Prod.mk.injEq, ite_and] at e
    --> e : ∀ (n' : ℕ) (b' : ι), ((ip 1) (toV (X y ^ n' * I b'))) (toV (X y ^ n * I b)) = if n' = n then if b' = b then 1 else 0 else 0
    simp only [map_sum, map_smul, LinearMap.sum_apply, LinearMap.smul_apply, e]
    --> ⊢ D a n b * (((ip 1) (toV p)) (toV (O a)) * ∑ x ∈ range (S + 1), ∑ x_1, A c x x_1 • if x = n then if x_1 = b then 1 else 0 else 0) = …
    simp [mem_range.1 hn]; /-> ⊢ D a n b * (((ip 1) (toV p)) (toV (O a)) * A c n b) = ((ip 1) (toV p)) (toV (O a)) * (D a n b * A c n b) -/ ring
  --> ⊢ ((ip 1) (toV p)) (toV (O a)) * proj S A D a c = 0
  · simp [hD]

/-- The states `Σ C a n b |a⟩|n⟩|b⟩` around each site of a long chain. -/
lemma Iso.frames (h : Iso S num A) (Λ : ℕ) : ∃ Φ : ℕ → Tensor ι →ₗ[ℝ] V,
    (∀ x ≤ Λ, ∀ w C D, ip w (Φ x C) (Φ x D) = tip S num w C D) ∧
    (∀ x < Λ, ∀ M, Φ (x + 1) (expand A M) = Φ x (mirror (expand A (flip M)))) ∧
    (∀ x < Λ, ∀ w C D, proj S A D = 0 → ip w (Φ x C) (Φ (x + 1) D) = 0 ∧
      ip w (Φ x (mirror D)) (Φ (x + 1) C) = 0 ∧ (x + 1 < Λ → ip w (Φ x C) (Φ (x + 2) D) = 0)) ∧
    (∀ i, num i = 0 → ∀ x, ∃ σ : ℝ, ∀ k ≤ S, Φ x (unit i k) = .single (.single x k) σ) ∧
    ∀ x ≤ Λ, ∀ d g χ (C : Tensor ι), (∀ a n b, S ≤ n → C a n b = 0) →
      ip d χ (Φ x C) - g * (cp x χ (Φ x C) + cp x (Φ x C) χ) = ip 1 χ (Φ x (stay num d g C)) := by
  obtain ⟨L, oL, sL⟩ := h.half id fun _ => rfl
  --> L : ℕ → ι → P;  oL : ∀ (k : ℕ), ONF num {y | id y < ↑k} (L k)
  --> sL : ∀ (k : ℕ) (c : ι), L (k + 1) c = ∑ n ∈ range (S + 1), ∑ b, A c n b • (X (id ↑k) ^ n * L k b)
  obtain ⟨R, oR, sR⟩ := h.half (Λ - ·) (by simp)
  --> R : ℕ → ι → P;  oR : ∀ (k : ℕ), ONF num {y | ↑Λ - y < ↑k} (R k)
  --> sR : ∀ (k : ℕ) (c : ι), R (k + 1) c = ∑ n ∈ range (S + 1), ∑ b, A c n b • (X (↑Λ - ↑k) ^ n * R k b)
  have o (x : ℕ) (m : x ≤ Λ) := (oL x).mul (U := Set.univ)
    ((ONF.site x).mul (U := {y | x ≤ y}) (oR (Λ - x)) (fun y => by simp; /-> x : ℕ;  m : x ≤ Λ;  y : ℤ  ⊢ ¬y = ↑x ∨ ↑(Λ - x) ≤ ↑Λ - y -/ omega)
      (fun y => by simp; omega)) (fun y => by simp; omega) (by simp)
  --> o : ∀ x ≤ Λ, ONF (fun i => num i.1 + (i.2.1 + num i.2.2)) Set.univ fun i => L x i.1 * (X ↑x ^ i.2.1 * R (Λ - x) i.2.2)
  let F (x : ℕ) (C : Tensor ι) : P :=
    ∑ a, ∑ n ∈ range (S + 1), ∑ b, C a n b • (L x a * (X (x : ℤ) ^ n * R (Λ - x) b))
  obtain ⟨Φ, hΦ⟩ : ∃ Φ : ℕ → Tensor ι →ₗ[ℝ] V, ∀ x C, Φ x C = toV (F x C) :=
    ⟨fun x => toV ∘ₗ ⟨⟨F x, by intro C D; /-> x : ℕ;  C D : Tensor ι  ⊢ F x (C + D) = F x C + F x D -/ simp [F, add_smul, sum_add_distrib]⟩,
      by intro c C; simp [F, mul_smul, smul_sum]⟩, fun _ _ => rfl⟩
  refine ⟨Φ, fun x m w C D => ?_, fun x m M => ?_, fun x m w C D hD => ?_, fun i z x => ?_,
    fun x m d g χ C hC => ?_⟩ <;>    simp only [hΦ]
  --> x : ℕ;  m : x ≤ Λ;  w : ℕ → ℝ;  C D : Tensor ι
  --> ⊢ ((ip w) (toV (F x C))) (toV (F x D)) = tip S num w C D
  · simpa only [sum_product, tip, add_assoc] using (o x m).ip_sum (univ ×ˢ range (S + 1) ×ˢ univ) w
      (fun i => C i.1 i.2.1 i.2.2) (fun i => D i.1 i.2.1 i.2.2)
  --> x : ℕ;  m : x < Λ;  M : ι → ι → ℝ
  --> ⊢ toV (F (x + 1) (expand A M)) = toV (F x (mirror (expand A (flip M))))
  · congr 1
    --> ⊢ F (x + 1) (expand A M) = F x (mirror (expand A (flip M)))
    have r := sR (Λ - (x + 1))
    --> r : ∀ (c : ι), R (Λ - (x + 1) + 1) c = ∑ n ∈ range (S + 1), ∑ b, A c n b • (X (↑Λ - ↑(Λ - (x + 1))) ^ n * R (Λ - (x + 1)) b)
    rw [show Λ - (x + 1) + 1 = Λ - x by omega,
      show (Λ : ℤ) - (Λ - (x + 1) : ℕ) = (x + 1 : ℕ) by omega] at r
    --> r : ∀ (c : ι), R (Λ - x) c = ∑ n ∈ range (S + 1), ∑ b, A c n b • (X ↑(x + 1) ^ n * R (Λ - (x + 1)) b)
    trans ∑ a, ∑ c, M a c • (L (x + 1) a * R (Λ - x) c)
    --> ⊢ F (x + 1) (expand A M) = ∑ a, ∑ c, M a c • (L (x + 1) a * R (Λ - x) c)
    · simp only [F, expand, r, sum_smul, mul_sum, smul_sum, mul_smul_comm, mul_smul]
      --> ⊢ ∑ x_1, ∑ x_2 ∈ range (S + 1), ∑ b, ∑ x_3, M x_1 x_3 • A x_3 x_2 b • (L (x + 1) x_1 * (X ↑(x + 1) ^ x_2 * R (Λ - (x + 1)) b)) = ∑ x_1, ∑ x_2, ∑ x_3 ∈ range (S + 1), ∑ x_4, M x_1 x_2 • A x_2 x_3 x_4 • (L (x + 1) x_1 * (X ↑(x + 1) ^ x_3 * R (Λ - (x + 1)) x_4))
      refine sum_congr rfl fun a _ => ?_
      --> a : ι;  x✝ : a ∈ univ
      --> ⊢ ∑ x_1 ∈ range (S + 1), ∑ b, ∑ x_2, M a x_2 • A x_2 x_1 b • (L (x + 1) a * (X ↑(x + 1) ^ x_1 * R (Λ - (x + 1)) b)) = ∑ x_1, ∑ x_2 ∈ range (S + 1), ∑ x_3, M a x_1 • A x_1 x_2 x_3 • (L (x + 1) a * (X ↑(x + 1) ^ x_2 * R (Λ - (x + 1)) x_3))
      rw [sum_comm (s := univ)]; /-> ⊢ … = ∑ y ∈ range (S + 1), ∑ x_1, ∑ x_2, M a x_1 • A x_1 y x_2 • (L (x + 1) a * (X ↑(x + 1) ^ y * R (Λ - (x + 1)) x_2)) -/ exact sum_congr rfl fun n _ => sum_comm
    --> ⊢ ∑ a, ∑ c, M a c • (L (x + 1) a * R (Λ - x) c) = F x (mirror (expand A (flip M)))
    · simp only [F, expand, mirror, flip, sL, sum_smul, sum_mul, smul_sum, smul_mul_assoc, mul_smul]
      --> ⊢ ∑ x_1, ∑ x_2, ∑ x_3 ∈ range (S + 1), ∑ x_4, M x_1 x_2 • A x_1 x_3 x_4 • (X (id ↑x) ^ x_3 * L x x_4 * R (Λ - x) x_2) = ∑ x_1, ∑ x_2 ∈ range (S + 1), ∑ b, ∑ x_3, M x_3 b • A x_3 x_2 x_1 • (L x x_1 * (X ↑x ^ x_2 * R (Λ - x) b))
      simp only [← sum_product']
      --> ⊢ ∑ x_1 ∈ univ ×ˢ univ ×ˢ range (S + 1) ×ˢ univ, M x_1.1 x_1.2.1 • A x_1.1 x_1.2.2.1 x_1.2.2.2 • (X (id ↑x) ^ x_1.2.2.1 * L x x_1.2.2.2 * R (Λ - x) x_1.2.1) = ∑ x_1 ∈ univ ×ˢ range (S + 1) ×ˢ univ ×ˢ univ, M x_1.2.2.2 x_1.2.2.1 • A x_1.2.2.2 x_1.2.1 x_1.1 • (L x x_1.1 * (X ↑x ^ x_1.2.1 * R (Λ - x) x_1.2.2.1))
      refine sum_nbij' (fun i => (i.2.2.2, i.2.2.1, i.2.1, i.1))
        (fun i => (i.2.2.2, i.2.2.1, i.2.1, i.1)) (by simp) (by simp) (by simp) (by simp) ?_
      intro i _; simp only [id]; congr 2; /-> i : ι × ι × ℕ × ι;  a✝ : i ∈ univ ×ˢ univ ×ˢ range (S + 1) ×ˢ univ  ⊢ X ↑x ^ i.2.2.1 * L x i.2.2.2 * R (Λ - x) i.2.1 = L x i.2.2.2 * (X ↑x ^ i.2.2.1 * R (Λ - x) i.2.1) -/ ring
  --> x : ℕ;  m : x < Λ;  w : ℕ → ℝ;  C D : Tensor ι;  hD : proj S A D = 0
  --> ⊢ ((ip w) (toV (F x C))) (toV (F (x + 1) D)) = 0 ∧ ((ip w) (toV (F x (mirror D)))) (toV (F (x + 1) C)) = 0 ∧ (x + 1 < Λ → ((ip w) (toV (F x C))) (toV (F (x + 2) D)) = 0)
  · have terms (y) (q : V) (h : ∀ a n b, ip w (toV (L y a * (X (y : ℤ) ^ n * R (Λ - y) b))) q = 0) :
        ip w (toV (F y C)) q = 0 := by simp [F, h]
    have right (y : ℕ) (l : y ≤ Λ) {N p} (hp : p ∈ Hom N {z | id z < (y : ℤ)}) (c) :
        ip w (toV (p * R (Λ - y + 1) c)) (toV (F y D)) = 0 :=
      perp (oL y) (oR _) (oR _) (by simp; omega) (fun z => by simp; omega) (fun z => by simp; /-> y : ℕ;  l : y ≤ Λ;  N : ℕ;  p : P;  hp : p ∈ Hom N {z | id z < ↑y};  c : ι;  z : ℤ  ⊢ ↑y ≤ z ∨ ↑(Λ - y) + z < ↑Λ -/ omega)
        (fun c => by rw [sR, show (Λ : ℤ) - (Λ - y : ℕ) = y by omega]) hD hp w c
    have grow {y N : ℕ} {p} (hp : p ∈ Hom N {z | id z < (y : ℤ)}) (n) :
        p * X (y : ℤ) ^ n ∈ Hom (N + n) {z | id z < ((y + 1 : ℕ) : ℤ)} :=
      Sp_mul hp ((ONF.site y).mem n) fun n m hn hm => ⟨by rw [← hn.1, ← hm.1]; /-> y N : ℕ;  p : P;  hp : p ∈ Hom N {z | id z < ↑y};  n m : Cfg;  hn : deg n = N ∧ ∀ y_1 ∉ {z | id z < ↑y}, n y_1 = 0;  hm : deg m = n✝ ∧ ∀ y_1 ∉ {↑y}, m y_1 = 0  ⊢ deg (n + m) = deg n + deg m -/ simp [deg],
        fun z e => by
          --> y N : ℕ;  p : P;  hp : p ∈ Hom N {z | id z < ↑y};  n m : Cfg
          --> hn : deg n = N ∧ ∀ y_1 ∉ {z | id z < ↑y}, n y_1 = 0;  hm : deg m = n✝ ∧ ∀ y_1 ∉ {↑y}, m y_1 = 0
          --> z : ℤ;  e : z ∉ {z | id z < ↑(y + 1)}  ⊢ (n + m) z = 0
          simp at e
          --> e : ↑y < z
          simp [hn.2 z (by simp; omega), hm.2 z (by simp; /-> ⊢ ¬z = ↑y -/ omega)]⟩
    refine ⟨terms _ _ fun a n b => ?_, ?_, fun l => terms _ _ fun a n b => ?_⟩
    --> a : ι;  n : ℕ;  b : ι  ⊢ ((ip w) (toV (L x a * (X ↑x ^ n * R (Λ - x) b)))) (toV (F (x + 1) D)) = 0
    · rw [← mul_assoc, show Λ - x = Λ - (x + 1) + 1 by omega]
      --> ⊢ ((ip w) (toV (L x a * X ↑x ^ n * R (Λ - (x + 1) + 1) b))) (toV (F (x + 1) D)) = 0
      exact right _ m (grow ((oL x).mem a) n) b
    --> ⊢ ((ip w) (toV (F x (mirror D)))) (toV (F (x + 1) C)) = 0
    · rw [ip_comm]
      --> ⊢ ((ip w) (toV (F (x + 1) C))) (toV (F x (mirror D))) = 0
      refine terms _ _ fun a n b => ?_
      --> a : ι;  n : ℕ;  b : ι
      --> ⊢ ((ip w) (toV (L (x + 1) a * (X ↑(x + 1) ^ n * R (Λ - (x + 1)) b)))) (toV (F x (mirror D))) = 0
      have e : F x (mirror D) = ∑ a, ∑ n ∈ range (S + 1), ∑ b,
          D a n b • (R (Λ - x) a * (X (x : ℤ) ^ n * L x b)) := by
        simp only [F, mirror, sum_comm (s := range (S + 1))]
        --> ⊢ ∑ x_1, ∑ y, ∑ x_2 ∈ range (S + 1), D y x_2 x_1 • (L x x_1 * (X ↑x ^ x_2 * R (Λ - x) y)) = ∑ x_1, ∑ y, ∑ x_2 ∈ range (S + 1), D x_1 x_2 y • (R (Λ - x) x_1 * (X ↑x ^ x_2 * L x y))
        exact sum_comm.trans (sum_congr rfl fun _ _ => sum_congr rfl fun _ _ =>
          sum_congr rfl fun _ _ => by congr 1; /-> x✝⁴ : x✝⁵ ∈ univ;  x✝² : x✝³ ∈ univ;  x✝ : x✝¹ ∈ range (S + 1)  ⊢ L x x✝³ * (X ↑x ^ x✝¹ * R (Λ - x) x✝⁵) = R (Λ - x) x✝⁵ * (X ↑x ^ x✝¹ * L x x✝³) -/ ring)
      rw [e, mul_comm]
      --> ⊢ ((ip w) (toV (X ↑(x + 1) ^ n * R (Λ - (x + 1)) b * L (x + 1) a))) (toV (∑ a, ∑ n ∈ range (S + 1), ∑ b, D a n b • (R (Λ - x) a * (X ↑x ^ n * L x b)))) = 0
      exact perp (oR _) (oL x) (oL (x + 1)) (by simp) (fun z => by simp; /-> z : ℤ  ⊢ ↑x < z → ¬z = ↑x ∧ ↑x ≤ z -/ omega)
        (fun z => by simp; omega) (sL x) hD (((ONF.site (x + 1 : ℕ)).mul (oR (Λ - (x + 1)))
          (fun z => by simp; omega) (fun z => by simp; omega)).mem (n, b)) w a
    --> l : x + 1 < Λ;  a : ι;  n : ℕ;  b : ι
    --> ⊢ ((ip w) (toV (L x a * (X ↑x ^ n * R (Λ - x) b)))) (toV (F (x + 2) D)) = 0
    · rw [← mul_assoc, show Λ - x = Λ - (x + 2) + 1 + 1 by omega, sR,
        show (Λ : ℤ) - (Λ - (x + 2) + 1 : ℕ) = (x + 1 : ℕ) by omega]
      --> ⊢ ((ip w) (toV (L x a * X ↑x ^ n * ∑ n ∈ range (S + 1), ∑ b_1, A b n b_1 • (X ↑(x + 1) ^ n * R (Λ - (x + 2) + 1) b_1)))) (toV (F (x + 2) D)) = 0
      simp only [mul_sum, mul_smul_comm, ← mul_assoc, map_sum, map_smul, LinearMap.sum_apply,
        LinearMap.smul_apply, right (x + 2) l (grow (grow ((oL x).mem a) n) _), smul_zero,
        sum_const_zero]
  --> i : ι;  z : num i = 0;  x : ℕ  ⊢ ∃ σ, ∀ k ≤ S, toV (F x (unit i k)) = fun₀ | fun₀ | ↑x => k => σ
  · have const {T} {p : P} (hp : p ∈ Hom (num i) T) : ∃ c, p = monomial 0 c := ⟨coeff 0 p, by
      --> T : Set ℤ;  p : P;  hp : p ∈ Hom (num i) T  ⊢ p = (monomial 0) (coeff 0 p)
      ext n; rw [coeff_monomial]; split_ifs with e
      --> n : ℤ →₀ ℕ;  e : 0 = n  ⊢ coeff n p = coeff 0 p
      · rw [e]
      --> n : ℤ →₀ ℕ;  e : ¬0 = n  ⊢ coeff n p = 0
      · exact by_contra fun c => e (deg_zero.1 ((mem_Sp.1 hp n c).1.trans z)).symm⟩
    obtain ⟨a, ha⟩ := const ((oL x).mem i)
    --> a : ℝ;  ha : L x i = (monomial 0) a
    obtain ⟨b, hb⟩ := const ((oR (Λ - x)).mem i)
    --> b : ℝ;  hb : R (Λ - x) i = (monomial 0) b
    refine ⟨a * b, fun k hk => ?_⟩
    --> k : ℕ;  hk : k ≤ S  ⊢ toV (F x (unit i k)) = fun₀ | fun₀ | ↑x => k => a * b
    have : F x (unit i k) = L x i * (X (x : ℤ) ^ k * R (Λ - x) i) := by simp [F, unit, ite_and, hk]
    rw [this, ha, hb, X_pow_eq_monomial, monomial_mul, monomial_mul]
    --> ⊢ toV ((monomial (0 + ((fun₀ | ↑x => k) + 0))) (a * (1 * b))) = fun₀ | fun₀ | ↑x => k => a * b
    ext n; /-> n : Cfg  ⊢ (toV ((monomial (0 + ((fun₀ | ↑x => k) + 0))) (a * (1 * b)))) n = (fun₀ | fun₀ | ↑x => k => a * b) n -/ simp +contextual [toV_apply, Finsupp.single_apply]
  --> x : ℕ;  m : x ≤ Λ;  d : ℕ → ℝ;  g : ℝ;  χ : V;  C : Tensor ι
  --> hC : ∀ (a : ι) (n : ℕ) (b : ι), S ≤ n → C a n b = 0
  --> ⊢ ((ip d) χ) (toV (F x C)) - g * (((cp ↑x) χ) (toV (F x C)) + ((cp ↑x) (toV (F x C))) χ) = ((ip 1) χ) (toV (F x (stay num d g C)))
  · simp only [F, map_sum, map_smul, LinearMap.sum_apply, LinearMap.smul_apply, smul_eq_mul,
      sum_comm (s := range (S + 1))]
    simp only [← sum_add_distrib, mul_sum (s := univ), ← sum_sub_distrib (s := univ)]
    refine sum_congr rfl fun a _ => sum_congr rfl fun b _ => ?_
    --> a : ι;  x✝¹ : a ∈ univ;  b : ι;  x✝ : b ∈ univ
    --> ⊢ ∑ x_1 ∈ range (S + 1), C a x_1 b * ((ip d) χ) (toV (L x a * (X ↑x ^ x_1 * R (Λ - x) b))) - g * ∑ x_1 ∈ range (S + 1), (C a x_1 b * ((cp ↑x) χ) (toV (L x a * (X ↑x ^ x_1 * R (Λ - x) b))) + C a x_1 b * ((cp ↑x) (toV (L x a * (X ↑x ^ x_1 * R (Λ - x) b)))) χ) = ∑ x_1 ∈ range (S + 1), stay num d g C a x_1 b * ((ip 1) χ) (toV (L x a * (X ↑x ^ x_1 * R (Λ - x) b)))
    have hq : L x a * R (Λ - x) b ∈ Sp fun m => m x = 0 :=
      Sp_mul ((oL x).mem a) ((oR _).mem b) fun n k hn hk => by
        --> n k : Cfg;  hn : deg n = num a ∧ ∀ y ∉ {y | id y < ↑x}, n y = 0
        --> hk : deg k = num b ∧ ∀ y ∉ {y | ↑Λ - y < ↑(Λ - x)}, k y = 0  ⊢ (n + k) ↑x = 0
        simp [hn.2 x (by simp), hk.2 x (by simp; /-> ⊢ ↑(Λ - x) ≤ ↑Λ - ↑x -/ omega)]
    have e (n) := ip_hom ((o x m).mem (a, n, b)) d χ
    --> e : ∀ (n : ℕ), ((ip d) χ) (toV (L x (a, n, b).1 * (X ↑x ^ (a, n, b).2.1 * R (Λ - x) (a, n, b).2.2))) = d (num (a, n, b).1 + ((a, n, b).2.1 + num (a, n, b).2.2)) * ((ip 1) χ) (toV (L x (a, n, b).1 * (X ↑x ^ (a, n, b).2.1 * R (Λ - x) (a, n, b).2.2)))
    simp only at e
    --> e : ∀ (n : ℕ), ((ip d) χ) (toV (L x a * (X ↑x ^ n * R (Λ - x) b))) = d (num a + (n + num b)) * ((ip 1) χ) (toV (L x a * (X ↑x ^ n * R (Λ - x) b)))
    simp only [e]
    --> ⊢ ∑ x_1 ∈ range (S + 1), C a x_1 b * (d (num a + (x_1 + num b)) * …) - g * ∑ x_1 ∈ range (S + 1), (C a x_1 b * ((cp ↑x) χ) (toV (L x a * (X ↑x ^ x_1 * R (Λ - x) b))) + C a x_1 b * ((cp ↑x) (toV (L x a * (X ↑x ^ x_1 * R (Λ - x) b)))) χ) = ∑ x_1 ∈ range (S + 1), stay num d g C a x_1 b * ((ip 1) χ) (toV (L x a * (X ↑x ^ x_1 * R (Λ - x) b)))
    simp only [mul_left_comm (L x a), ← mul_add, ladder hq]
    --> ⊢ ∑ x_1 ∈ range (S + 1), C a x_1 b * (d (num a + (x_1 + num b)) * ((ip 1) χ) (toV (X ↑x ^ x_1 * (L x a * R (Λ - x) b)))) - g * ∑ x_1 ∈ range (S + 1), C a x_1 b * (√↑x_1 * ((ip 1) χ) (toV (X ↑x ^ (x_1 - 1) * (L x a * R (Λ - x) b))) + √(↑x_1 + 1) * ((ip 1) χ) (toV (X ↑x ^ (x_1 + 1) * (L x a * R (Λ - x) b)))) = ∑ x_1 ∈ range (S + 1), stay num d g C a x_1 b * ((ip 1) χ) (toV (X ↑x ^ x_1 * (L x a * R (Λ - x) b)))
    rw [by_parts (C a · b) fun n => ip 1 χ (toV (X (x : ℤ) ^ n * (L x a * R (Λ - x) b)))]
    --> ⊢ … - g * (∑ n ∈ range (S + 1), (√(↑n + 1) * C a (n + 1) b + √↑n * C a (n - 1) b) * ((ip 1) χ) (toV (X ↑x ^ n * (L x a * R (Λ - x) b))) + √(↑S + 1) * (C a S b * ((ip 1) χ) (toV (X ↑x ^ (S + 1) * (L x a * R (Λ - x) b))) - C a (S + 1) b * ((ip 1) χ) (toV (X ↑x ^ S * (L x a * R (Λ - x) b))))) = …
    simp only [hC a S b le_rfl, hC a (S + 1) b (by omega), zero_mul, sub_self, mul_zero, add_zero,
      mul_sum, ← sum_sub_distrib, stay, add_assoc]
    --> ⊢ ∑ x_1 ∈ range (S + 1), (… - g * ((√(↑x_1 + 1) * C a (x_1 + 1) b + √↑x_1 * C a (x_1 - 1) b) * …)) = ∑ x_1 ∈ range (S + 1), (d (num a + (x_1 + num b)) * C a x_1 b - g * (√(↑x_1 + 1) * C a (x_1 + 1) b + √↑x_1 * C a (x_1 - 1) b)) * ((ip 1) χ) (toV (X ↑x ^ x_1 * (L x a * R (Λ - x) b)))
    exact sum_congr rfl fun n _ => by ring

end Holstein
end

/-! ## The energy and residual of a matrix product state, as finite sums -/

noncomputable section
namespace Holstein
open Finset

lemma dual {Δ w : ℕ → ℝ} {k : ℕ} (hw : ∀ N, N + k ≠ 0 → Δ N * w N = 1) (hΔ : 0 ≤ Δ) (w0 : 0 ≤ w)
    (χ r : V) {x : ℤ} (v : χ (.single x k) = 0) : |ip 1 χ r| ≤ √(ip w r r) * √(ip Δ χ χ) := by
  rw [← Real.sqrt_mul' _ (ip_nonneg hΔ _)]
  --> ⊢ |((ip 1) χ) r| ≤ √(((ip w) r) r * ((ip Δ) χ) χ)
  refine Real.abs_le_sqrt ?_
  --> ⊢ ((ip 1) χ) r ^ 2 ≤ ((ip w) r) r * ((ip Δ) χ) χ
  have := discrim_le_zero (a := ip Δ χ χ) (b := 2 * ip 1 χ r) (c := ip w r r) fun t =>
    sums_le hasSum_zero ((((hsI ..).mul_right _).add (((hsI ..).mul_left _).mul_right _)).add
      (hsI ..)) fun n => by
      --> t : ℝ;  n : Cfg
      --> ⊢ 0 ≤ χ n * (Δ (deg n) * χ n) * (t * t) + 2 * (χ n * (1 (deg n) * r n)) * t + r n * (w (deg n) * r n)
      have p : 0 ≤ w (deg n) := w0 _
      by_cases d : deg n + k = 0
      --> d : deg n + k = 0
      · obtain rfl : k = 0 := by omega
        obtain rfl : n = 0 := deg_zero.1 d
        --> ⊢ 0 ≤ χ 0 * (Δ (deg 0) * χ 0) * (t * t) + 2 * (χ 0 * (1 (deg 0) * r 0)) * t + r 0 * (w (deg 0) * r 0)
        rw [Finsupp.single_zero] at v
        --> v : χ 0 = 0
        rw [v]; /-> ⊢ 0 ≤ 0 * (Δ (deg 0) * 0) * (t * t) + 2 * (0 * (1 (deg 0) * r 0)) * t + r 0 * (w (deg 0) * r 0) -/ nlinarith [sq_nonneg (r 0)]
      --> d : ¬deg n + k = 0
      · simp only [Pi.one_apply]
        --> ⊢ 0 ≤ χ n * (Δ (deg n) * χ n) * (t * t) + 2 * (χ n * (1 * r n)) * t + r n * (w (deg n) * r n)
        linear_combination mul_nonneg p (sq_nonneg (Δ (deg n) * χ n * t + r n)) +
          (Δ (deg n) * (χ n * t) ^ 2 + 2 * χ n * t * r n) * hw _ d
  --> this : discrim (((ip Δ) χ) χ) (2 * ((ip 1) χ) r) (((ip w) r) r) ≤ 0
  rw [discrim] at this; /-> this : (2 * ((ip 1) χ) r) ^ 2 - 4 * ((ip Δ) χ) χ * ((ip w) r) r ≤ 0 -/ linarith

lemma triangle {w : ℕ → ℝ} (w0 : 0 ≤ w) (p q : V) :
    √(ip w (p + q) (p + q)) ≤ √(ip w p p) + √(ip w q q) := by
  have := discrim_le_zero (a := ip w p p) (b := 2 * ip w p q) (c := ip w q q) fun t => by
    --> t : ℝ  ⊢ 0 ≤ ((ip w) p) p * (t * t) + 2 * ((ip w) p) q * t + ((ip w) q) q
    have := ip_nonneg w0 (t • p + q)
    --> this : 0 ≤ ((ip w) (t • p + q)) (t • p + q)
    simp only [map_add, map_smul, LinearMap.add_apply, LinearMap.smul_apply, smul_eq_mul,
      ip_comm w q p] at this
    --> this : 0 ≤ t * (t * ((ip w) p) p + ((ip w) p) q) + (t * ((ip w) p) q + ((ip w) q) q)
    linarith
  --> this : discrim (((ip w) p) p) (2 * ((ip w) p) q) (((ip w) q) q) ≤ 0
  have cs : ip w p q ≤ √(ip w p p) * √(ip w q q) := by
    rw [← Real.sqrt_mul (ip_nonneg w0 _)]
    --> ⊢ ((ip w) p) q ≤ √(((ip w) p) p * ((ip w) q) q)
    exact Real.le_sqrt_of_sq_le (by rw [discrim] at this; /-> this : (2 * ((ip w) p) q) ^ 2 - 4 * ((ip w) p) p * ((ip w) q) q ≤ 0  ⊢ ((ip w) p) q ^ 2 ≤ ((ip w) p) p * ((ip w) q) q -/ linarith)
  rw [Real.sqrt_le_left (by positivity)]
  --> ⊢ ((ip w) (p + q)) (p + q) ≤ (√(((ip w) p) p) + √(((ip w) q) q)) ^ 2
  simp only [map_add, LinearMap.add_apply, ip_comm w q p]
  --> ⊢ ((ip w) p) p + ((ip w) p) q + (((ip w) p) q + ((ip w) q) q) ≤ (√(((ip w) p) p) + √(((ip w) q) q)) ^ 2
  linarith [Real.sq_sqrt (ip_nonneg w0 p), Real.sq_sqrt (ip_nonneg w0 q)]

variable {ι : Type} [Fintype ι] {S : ℕ} {num : ι → ℕ} {A : Tensor ι}

lemma tip_comm (w) (C D : Tensor ι) : tip S num w C D = tip S num w D C := by
  simp only [tip, mul_right_comm]

lemma tip_mirror (w) (C D : Tensor ι) : tip S num w (mirror C) (mirror D) = tip S num w C D := by
  simp only [tip, mirror, sum_comm (s := range (S + 1))]
  --> ⊢ ∑ a, ∑ y, ∑ x ∈ range (S + 1), w (num a + x + num y) * C y x a * D y x a = ∑ x, ∑ y, ∑ x_1 ∈ range (S + 1), w (num x + x_1 + num y) * C x x_1 y * D x x_1 y
  rw [sum_comm]
  --> ⊢ ∑ y, ∑ x, ∑ x_1 ∈ range (S + 1), w (num x + x_1 + num y) * C y x_1 x * D y x_1 x = …
  exact sum_congr rfl fun a _ => sum_congr rfl fun b _ => sum_congr rfl fun n _ => by
    --> a : ι;  x✝² : a ∈ univ;  b : ι;  x✝¹ : b ∈ univ;  n : ℕ;  x✝ : n ∈ range (S + 1)
    --> ⊢ w (num b + n + num a) * C a n b * D a n b = w (num a + n + num b) * C a n b * D a n b
    congr 3; /-> ⊢ num b + n + num a = num a + n + num b -/ ring

lemma tip_sub (w) (C D : Tensor ι) : tip S num w (C - D) (C - D) =
    tip S num w C C - 2 * tip S num w C D + tip S num w D D := by
  simp only [tip, mul_sum, ← sum_sub_distrib, ← sum_add_distrib, Pi.sub_apply]
  --> ⊢ ∑ x, ∑ x_1 ∈ range (S + 1), ∑ x_2, w (num x + x_1 + num x_2) * (C x x_1 x_2 - D x x_1 x_2) * (C x x_1 x_2 - D x x_1 x_2) = ∑ x, ∑ x_1 ∈ range (S + 1), ∑ x_2, (w (num x + x_1 + num x_2) * C x x_1 x_2 * C x x_1 x_2 - 2 * (w (num x + x_1 + num x_2) * C x x_1 x_2 * D x x_1 x_2) + w (num x + x_1 + num x_2) * D x x_1 x_2 * D x x_1 x_2)
  exact sum_congr rfl fun a _ => sum_congr rfl fun b _ => sum_congr rfl fun n _ => by ring

lemma mip_flip (w) (M N : ι → ι → ℝ) : mip num w (flip M) (flip N) = mip num w M N := by
  rw [mip, sum_comm]; /-> ⊢ ∑ y, ∑ x, w (num x + num y) * flip M x y * flip N x y = mip num w M N -/ simp only [mip, flip, add_comm]

variable [DecidableEq ι]

lemma Iso.adjoint (h : Iso S num A) (w C M) :
    tip S num w C (expand A M) = mip num w (proj S A C) M := by
  simp only [tip, mip, expand, proj, mul_sum, sum_mul]
  --> ⊢ ∑ x, ∑ x_1 ∈ range (S + 1), ∑ b, ∑ i, w (num x + x_1 + num b) * C x x_1 b * (M x i * A i x_1 b) = ∑ x, ∑ x_1, ∑ x_2 ∈ range (S + 1), ∑ i, w (num x + num x_1) * (C x x_2 i * A x_1 x_2 i) * M x x_1
  refine sum_congr rfl fun a _ => ?_
  --> a : ι;  x✝ : a ∈ univ
  --> ⊢ ∑ x ∈ range (S + 1), ∑ b, ∑ i, w (num a + x + num b) * C a x b * (M a i * A i x b) = ∑ x, ∑ x_1 ∈ range (S + 1), ∑ i, w (num a + num x) * (C a x_1 i * A x x_1 i) * M a x
  rw [sum_comm (s := univ)]
  --> ⊢ … = ∑ y ∈ range (S + 1), ∑ x, ∑ i, w (num a + num x) * (C a y i * A x y i) * M a x
  refine sum_congr rfl fun n _ => sum_comm.trans (sum_congr rfl fun c _ => sum_congr rfl fun b _ => ?_)
  --> n : ℕ;  x✝² : n ∈ range (S + 1);  c : ι;  x✝¹ : c ∈ univ;  b : ι;  x✝ : b ∈ univ
  --> ⊢ w (num a + n + num b) * C a n b * (M a c * A c n b) = w (num a + num c) * (C a n b * A c n b) * M a c
  by_cases z : num c = n + num b
  --> z : num c = n + num b
  · rw [z, add_assoc]; /-> ⊢ w (num a + (n + num b)) * C a n b * (M a c * A c n b) = w (num a + (n + num b)) * (C a n b * A c n b) * M a c -/ ring
  --> z : ¬num c = n + num b
  · simp [h.count _ _ _ z]

lemma Iso.proj_expand (h : Iso S num A) (M) : proj S A (expand A M) = M := by
  ext a c
  --> a c : ι  ⊢ proj S A (expand A M) a c = M a c
  trans ∑ c', M a c' * if c' = c then 1 else 0
  --> ⊢ proj S A (expand A M) a c = ∑ c', M a c' * if c' = c then 1 else 0
  · simp only [← h.orth, proj, expand, mul_sum, sum_mul, mul_assoc]
    --> ⊢ ∑ x ∈ range (S + 1), ∑ b, ∑ x_1, M a x_1 * (A x_1 x b * A c x b) = ∑ x, ∑ x_1 ∈ range (S + 1), ∑ i, M a x * (A x x_1 i * A c x_1 i)
    rw [sum_comm (s := univ)]; /-> ⊢ … = ∑ y ∈ range (S + 1), ∑ x, ∑ i, M a x * (A x y i * A c y i) -/ exact sum_congr rfl fun n _ => sum_comm
  --> ⊢ (∑ c', M a c' * if c' = c then 1 else 0) = M a c
  · simp

lemma Iso.inner (h : Iso S num A) (w M N) :
    tip S num w (expand A M) (expand A N) = mip num w M N := by rw [h.adjoint, h.proj_expand]

set_option maxHeartbeats 2000000 in
lemma Iso.trial (h : Iso S num A) (ω g e : ℝ) {Δ w : ℕ → ℝ} {k : ℕ}
    (hw : ∀ N, N + k ≠ 0 → Δ N * w N = 1) (hΔ : 0 ≤ Δ) (w0 : 0 ≤ w)
    (C Y : Tensor ι) (M : ι → ι → ℝ) (sym : mirror C = C) (hC : ∀ a n b, S ≤ n → C a n b = 0)
    (m1 : ∀ w, mip num w (proj S A C) M = mip num w M M)
    (m2 : ∀ w, mip num w (proj S A C) (flip M) = mip num w M (flip M))
    (i : ι) (i0 : num i = 0) (hk : k ≤ S) (vac : C i k i ≠ 0) (Λ : ℕ) :
    let H := stay num (fun N => ω * N - e) g C
    let whole (w) := mip num w (proj S A C) (proj S A C)
    ∃ φ, Trial k ω g e Δ (C i k i ^ 2) (tip S num 1 C C)
      (tip S num 1 C H - 2 * mip num 1 M (flip M) - 2 * (whole 1 - mip num 1 M M))
      (tip S num 1 C H - 2 * mip num 1 M (flip M) + 2 * (whole 1 - mip num 1 M M))
      √(tip S num w C C)
      √((√(tip S num w (H - Y - mirror Y) (H - Y - mirror Y)) +
        2 * √(tip S num w Y Y - 2 * mip num w (proj S A Y) (flip M) + mip num w M M) +
        2 * √(whole w - mip num w M M)) ^ 2 + 2 * (tip S num w C C - whole w)) Λ φ := by
  intro H whole
  --> H : Tensor ι;  whole : (ℕ → ℝ) → ℝ  ⊢ (long)
  obtain ⟨Φ, iso, step, orth, pin, act⟩ := h.frames Λ
  --> Φ : ℕ → Tensor ι →ₗ[ℝ] V
  --> iso : ∀ x ≤ Λ, ∀ (w : ℕ → ℝ) (C D : Tensor ι), ((ip w) ((Φ x) C)) ((Φ x) D) = tip S num w C D
  --> step : ∀ x < Λ, ∀ (M : ι → ι → ℝ), (Φ (x + 1)) (expand A M) = (Φ x) (mirror (expand A (flip M)))
  --> orth : ∀ x < Λ, ∀ (w : ℕ → ℝ) (C D : Tensor ι), proj S A D = 0 → ((ip w) ((Φ x) C)) ((Φ (x + 1)) D) = 0 ∧ ((ip w) ((Φ x) (mirror D))) ((Φ (x + 1)) C) = 0 ∧ (x + 1 < Λ → ((ip w) ((Φ x) C)) ((Φ (x + 2)) D) = 0)
  --> pin : ∀ (i : ι), num i = 0 → ∀ (x : ℕ), ∃ σ, ∀ k ≤ S, (Φ x) (unit i k) = fun₀ | fun₀ | ↑x => k => σ
  --> act : ∀ x ≤ Λ, ∀ (d : ℕ → ℝ) (g : ℝ) (χ : V) (C : Tensor ι), (∀ (a : ι) (n : ℕ) (b : ι), S ≤ n → C a n b = 0) → ((ip d) χ) ((Φ x) C) - g * (((cp ↑x) χ) ((Φ x) C) + ((cp ↑x) ((Φ x) C)) χ) = ((ip 1) χ) ((Φ x) (stay num d g C))
  --> ⊢ (long)
  have u0 : proj S A (C - expand A (proj S A C)) = 0 := by
    ext a c
    --> a c : ι  ⊢ proj S A (C - expand A (proj S A C)) a c = 0 a c
    have := congrFun₂ (h.proj_expand (proj S A C)) a c
    --> this : proj S A (expand A (proj S A C)) a c = proj S A C a c
    simp only [proj, Pi.sub_apply, sub_mul, sum_sub_distrib, Pi.zero_apply] at this ⊢
    --> this : ∑ n ∈ range (S + 1), ∑ b, expand A (proj S A C) a n b * A c n b = ∑ n ∈ range (S + 1), ∑ b, C a n b * A c n b
    --> ⊢ ∑ x ∈ range (S + 1), ∑ x_1, C a x x_1 * A c x x_1 - ∑ x ∈ range (S + 1), ∑ x_1, expand A (proj S A C) a x x_1 * A c x x_1 = 0
    linarith
  have leak (w) : tip S num w (C - expand A (proj S A C)) (C - expand A (proj S A C)) =
      tip S num w C C - whole w := by rw [tip_sub, h.inner, h.adjoint]; /-> ⊢ tip S num w C C - 2 * mip num w (proj S A C) (proj S A C) + mip num w (proj S A C) (proj S A C) = tip S num w C C - whole w -/ ring
  have rest (w) : tip S num w (expand A (proj S A C) - expand A M)
      (expand A (proj S A C) - expand A M) = whole w - mip num w M M := by
    rw [tip_sub, h.inner, h.inner, h.inner, m1]; /-> ⊢ mip num w (proj S A C) (proj S A C) - 2 * mip num w M M + mip num w M M = whole w - mip num w M M -/ ring
  have msub (C D : Tensor ι) : mirror (C - D) = mirror C - mirror D := rfl
  have step' (x) (m : x < Λ) : Φ (x + 1) (expand A (flip M)) = Φ x (mirror (expand A M)) :=
    step x m _
  have hop {w : ℕ → ℝ} (w0 : 0 ≤ w) (x) (m : x < Λ) :
      |ip w (Φ x C) (Φ (x + 1) C) - mip num w M (flip M)| ≤ whole w - mip num w M M := by
    have a := ip_abs w0 (Φ x (mirror (expand A (proj S A C) - expand A M)))
      (Φ (x + 1) (expand A (proj S A C) - expand A M))
    --> a : |((ip w) ((Φ x) (mirror (expand A (proj S A C) - expand A M)))) ((Φ (x + 1)) (expand A (proj S A C) - expand A M))| ≤ (((ip w) ((Φ x) (mirror (expand A (proj S A C) - expand A M)))) ((Φ x) (mirror (expand A (proj S A C) - expand A M))) + ((ip w) ((Φ (x + 1)) (expand A (proj S A C) - expand A M))) ((Φ (x + 1)) (expand A (proj S A C) - expand A M))) / 2
    rw [iso x m.le, iso (x + 1) m, tip_mirror, rest, msub] at a
    --> a : |((ip w) ((Φ x) (mirror (expand A (proj S A C)) - mirror (expand A M)))) …| ≤ (whole w - mip num w M M + (whole w - mip num w M M)) / 2
    have b1 : ip w (Φ x (mirror (expand A (proj S A C)))) (Φ (x + 1) (expand A M)) =
        mip num w M (flip M) := by rw [step x m, iso x m.le, tip_mirror, h.inner, m2]
    have b2 (N) : ip w (Φ x (mirror (expand A M))) (Φ (x + 1) (expand A N)) =
        mip num w N (flip M) := by rw [← step' x m, iso _ m, tip_comm, h.inner]
    have o1 := (orth x m w C _ u0).1
    --> o1 : ((ip w) ((Φ x) C)) ((Φ (x + 1)) (C - expand A (proj S A C))) = 0
    have o2 := (orth x m w (expand A (proj S A C)) _ u0).2.1
    --> o2 : ((ip w) ((Φ x) (mirror (C - expand A (proj S A C))))) ((Φ (x + 1)) (expand A (proj S A C))) = 0
    simp only [msub, sym, map_sub, LinearMap.sub_apply, b1, b2, m2, abs_le] at a o1 o2 ⊢
    --> a : -(… / 2) ≤ ((ip w) ((Φ x) (mirror (expand A (proj S A C))))) ((Φ (x + 1)) (expand A (proj S A C))) - mip num w M (flip M) - (mip num w M (flip M) - mip num w M (flip M)) ∧ ((ip w) ((Φ x) (mirror (expand A (proj S A C))))) ((Φ (x + 1)) (expand A (proj S A C))) - mip num w M (flip M) - (mip num w M (flip M) - mip num w M (flip M)) ≤ (whole w - mip num w M M + (whole w - mip num w M M)) / 2
    --> o1 : ((ip w) ((Φ x) C)) ((Φ (x + 1)) C) - ((ip w) ((Φ x) C)) ((Φ (x + 1)) (expand A (proj S A C))) = 0
    --> o2 : ((ip w) ((Φ x) C)) … - ((ip w) ((Φ x) (mirror (expand A (proj S A C))))) ((Φ (x + 1)) (expand A (proj S A C))) = 0
    --> ⊢ -(whole w - mip num w M M) ≤ … ∧ ((ip w) ((Φ x) C)) ((Φ (x + 1)) C) - mip num w M (flip M) ≤ whole w - mip num w M M
    constructor <;> linarith [a.1, a.2]
  refine ⟨fun x => Φ x C, ?_, fun x m => iso x m .., fun x m => ?_, fun x m χ v => ?_,
    fun x m χ v => ?_⟩
  --> ⊢ ∃ v, v ≠ 0 ∧ v ^ 2 = C i k i ^ 2 ∧ ∀ x ≤ Λ, (((Φ x) C) fun₀ | ↑x => k) = v
  · choose σ hσ using pin i i0
    --> σ : ℕ → ℝ;  hσ : ∀ (x k : ℕ), k ≤ S → (Φ x) (unit i k) = fun₀ | fun₀ | ↑x => k => σ x
    have value (x) (m : x ≤ Λ) (D) : σ x * Φ x D (.single x k) = D i k i := by
      have a := iso x m 1 (unit i k) D
      --> a : ((ip 1) ((Φ x) (unit i k))) ((Φ x) D) = tip S num 1 (unit i k) D
      have b : ip 1 (Φ x (unit i k)) (Φ x D) = σ x * Φ x D (.single x k) :=
        sums_eq (hsI ..) (hasSum_ite_eq (Finsupp.single (x : ℤ) k) _) fun n => by
          --> n : Cfg
          --> ⊢ ((Φ x) (unit i k)) n * (1 (deg n) * ((Φ x) D) n) = if n = fun₀ | ↑x => k then σ x * ((Φ x) D) fun₀ | ↑x => k else 0
          by_cases e : n = Finsupp.single (x : ℤ) k <;> simp [hσ x k hk, e]
      rw [← b, a]; /-> ⊢ tip S num 1 (unit i k) D = D i k i -/ simp [tip, unit, ite_and, hk]
    have one : σ 0 * σ 0 = 1 := by simpa [hσ 0 k hk, unit] using value 0 (by omega) (unit i k)
    have same (x) (m : x ≤ Λ) : σ x = σ 0 := by
      induction x with
      --> m : 0 ≤ Λ  ⊢ σ 0 = σ 0
      | zero => rfl
      | succ x ih =>
        --> ih : x ≤ Λ → σ x = σ 0;  m : x + 1 ≤ Λ  ⊢ σ (x + 1) = σ 0
        have off (n b) (e : ¬(b = i ∧ n = 0)) : A i n b = 0 :=
          h.count _ _ _ fun c => e ⟨h.one _ _ (by omega) i0, by omega⟩
        have nz : A i 0 i ≠ 0 := fun c => by
          --> c : A i 0 i = 0  ⊢ False
          have z (n b) : A i n b = 0 := by clear * - off c; grind
          simpa [z] using h.orth i i
        have ex : expand A (fun a c => if c = i ∧ a = i then 1 else 0) = A i 0 i • unit i 0 := by
          ext a n b; simp [expand, unit, ite_and]; clear * - off; /-> a : ι;  n : ℕ;  b : ι  ⊢ (if a = i then A i n b else 0) = if b = i then if n = 0 then if a = i then A i 0 i else 0 else 0 else 0 -/ grind
        have a := step x m fun a c => if c = i ∧ a = i then 1 else 0
        --> a : (Φ (x + 1)) (expand A fun a c => if c = i ∧ a = i then 1 else 0) = (Φ x) (mirror (expand A (flip fun a c => if c = i ∧ a = i then 1 else 0)))
        rw [show flip (fun a c => if c = i ∧ a = i then (1 : ℝ) else 0) =
          fun a c => if c = i ∧ a = i then 1 else 0 by ext; simp [flip, and_comm], ex,
          show mirror (A i 0 i • unit i 0) = A i 0 i • unit i 0 by
            ext; simp only [mirror, unit, Pi.smul_apply]; clear * -; /-> ⊢ (A i 0 i • if x✝² = i ∧ x✝¹ = 0 ∧ x✝ = i then 1 else 0) = A i 0 i • if x✝ = i ∧ x✝¹ = 0 ∧ x✝² = i then 1 else 0 -/ grind,
          map_smul, map_smul, hσ _ _ (by omega), hσ _ _ (by omega)] at a
        --> a : (A i 0 i • fun₀ | fun₀ | ↑(x + 1) => 0 => σ (x + 1)) = A i 0 i • fun₀ | fun₀ | ↑x => 0 => σ x
        simpa [nz, ih (by omega)] using DFunLike.congr_fun a 0
    refine ⟨σ 0 * C i k i, mul_ne_zero (left_ne_zero_of_mul_eq_one one) vac,
      by rw [mul_pow, sq, one, one_mul], fun x m => ?_⟩
    --> x : ℕ;  m : x ≤ Λ  ⊢ (((Φ x) C) fun₀ | ↑x => k) = σ 0 * C i k i
    rw [← value x m C, same x m, ← mul_assoc, one, one_mul]
  --> x : ℕ;  m : x < Λ  ⊢ site (fun N => ω * ↑N - e) g (↑x) ((Φ x) C) ((Φ (x + 1)) C) ∈ Set.Icc … …
  · have a := abs_le.1 (hop zero_le_one x m)
    --> a : -(whole 1 - mip num 1 M M) ≤ ((ip 1) ((Φ x) C)) ((Φ (x + 1)) C) - mip num 1 M (flip M) ∧ ((ip 1) ((Φ x) C)) ((Φ (x + 1)) C) - mip num 1 M (flip M) ≤ whole 1 - mip num 1 M M
    have b := act x m.le (fun N => ω * N - e) g (Φ x C) C hC
    --> b : ((ip fun N => ω * ↑N - e) ((Φ x) C)) ((Φ x) C) - g * (((cp ↑x) ((Φ x) C)) ((Φ x) C) + ((cp ↑x) ((Φ x) C)) ((Φ x) C)) = ((ip 1) ((Φ x) C)) ((Φ x) (stay num (fun N => ω * ↑N - e) g C))
    rw [iso x m.le 1] at b
    --> b : … = tip S num 1 C …
    constructor <;> simp only [site, H] <;> linarith [a.1, a.2]
  --> x : ℕ;  m : x ≤ Λ;  χ : V;  v : (χ fun₀ | ↑x => k) = 0
  --> ⊢ |((ip 1) χ) ((Φ x) C)| ≤ √(tip S num w C C) * √(((ip Δ) χ) χ)
  · simpa only [iso x m] using dual hw hΔ w0 χ (Φ x C) v
  --> x : ℕ;  m : x + 2 ≤ Λ;  χ : V;  v : (χ fun₀ | ↑(x + 1) => k) = 0
  --> ⊢ |((ip fun N => ω * ↑N - e) χ) ((Φ (x + 1)) C) - g * (((cp ↑(x + 1)) χ) ((Φ (x + 1)) C) + ((cp ↑(x + 1)) ((Φ (x + 1)) C)) χ) - ((ip 1) χ) ((Φ x) C) - ((ip 1) χ) ((Φ (x + 2)) C)| ≤ √… * √(((ip Δ) χ) χ)
  · have x1 : x + 1 ≤ Λ := by omega
    let size (D) := √(tip S num w D D)
    have tri (D E) : size (D + E) ≤ size D + size E := by
      simpa only [size, ← iso _ x1, map_add] using triangle w0 (Φ (x + 1) D) (Φ (x + 1) E)
    obtain ⟨d, hd⟩ : ∃ d, d = Y - expand A (flip (proj S A C)) := ⟨_, rfl⟩
    have s1 : size d ≤ √(tip S num w Y Y - 2 * mip num w (proj S A Y) (flip M) + mip num w M M) +
        √(whole w - mip num w M M) := by
      have := tri (Y - expand A (flip M)) (expand A (flip M) - expand A (flip (proj S A C)))
      --> this : size (Y - expand A (flip M) + (expand A (flip M) - expand A (flip (proj S A C)))) ≤ size (Y - expand A (flip M)) + size (expand A (flip M) - expand A (flip (proj S A C)))
      rw [sub_add_sub_cancel, ← hd] at this
      --> this : size d ≤ size (Y - expand A (flip M)) + size (expand A (flip M) - expand A (flip (proj S A C)))
      refine this.trans_eq ?_
      --> ⊢ size (Y - expand A (flip M)) + size (expand A (flip M) - expand A (flip (proj S A C))) = …
      simp only [size]
      --> ⊢ √(tip S num w (Y - expand A (flip M)) (Y - expand A (flip M))) + √(tip S num w … (expand A (flip M) - expand A (flip (proj S A C)))) = …
      rw [tip_sub, tip_sub, tip_comm _ (expand A (flip M)) (expand A (flip (proj S A C)))]
      --> ⊢ √(tip S num w Y Y - 2 * tip S num w Y (expand A (flip M)) + tip S num w (expand A (flip M)) (expand A (flip M))) + √(tip S num w (expand A (flip M)) (expand A (flip M)) - 2 * tip S num w (expand A (flip (proj S A C))) (expand A (flip M)) + tip S num w (expand A (flip (proj S A C))) (expand A (flip (proj S A C)))) = …
      simp only [h.inner, mip_flip, m1]
      --> ⊢ √(… + mip num w M M) + √(mip num w M M - 2 * mip num w M M + mip num w (proj S A C) (proj S A C)) = …
      rw [h.adjoint]; congr 2; /-> ⊢ mip num w M M - 2 * mip num w M M + mip num w (proj S A C) (proj S A C) = whole w - mip num w M M -/ ring
    obtain ⟨r, hr⟩ : ∃ r, r = H - Y - mirror Y + d + mirror d := ⟨_, rfl⟩
    have s2 : size r ≤ size (H - Y - mirror Y) + 2 * size d := by
      have : size (mirror d) = size d := by simp only [size, tip_mirror]
      rw [hr]; /-> ⊢ size (H - Y - mirror Y + d + mirror d) ≤ size (H - Y - mirror Y) + 2 * size d -/ linarith [tri (H - Y - mirror Y + d) (mirror d), tri (H - Y - mirror Y) d]
    obtain ⟨u, hu⟩ : ∃ u, u = C - expand A (proj S A C) := ⟨_, rfl⟩
    rw [← hu] at u0 leak
    --> leak : ∀ (w : ℕ → ℝ), tip S num w u u = tip S num w C C - whole w;  u0 : proj S A u = 0
    refine le_trans (le_of_eq ?_) ((dual hw hΔ w0 χ
      (Φ (x + 1) r - Φ x (mirror u) - Φ (x + 2) u) v).trans
      (mul_le_mul_of_nonneg_right (Real.sqrt_le_sqrt ?_) (Real.sqrt_nonneg _)))
    --> ⊢ … = |((ip 1) χ) ((Φ (x + 1)) r - (Φ x) (mirror u) - (Φ (x + 2)) u)|
    · rw [act (x + 1) x1 _ g χ C hC]
      --> ⊢ |((ip 1) χ) ((Φ (x + 1)) (stay num (fun N => ω * ↑N - e) g C)) - ((ip 1) χ) ((Φ x) C) - ((ip 1) χ) ((Φ (x + 2)) C)| = …
      have e : Φ x (mirror (expand A (proj S A C))) = Φ (x + 1) (expand A (flip (proj S A C))) :=
        (step x x1 (flip (proj S A C))).symm
      --> ⊢ |((ip 1) χ) ((Φ (x + 1)) (stay num (fun N => ω * ↑N - e✝) g C)) - ((ip 1) χ) ((Φ x) C) - ((ip 1) χ) ((Φ (x + 2)) C)| = …
      simp only [hr, hu, hd, msub, sym, map_sub, map_add, step (x + 1) m, e, H]
      congr 1; ring
    --> ⊢ ((ip w) ((Φ (x + 1)) r - (Φ x) (mirror u) - (Φ (x + 2)) u)) ((Φ (x + 1)) r - (Φ x) (mirror u) - (Φ (x + 2)) u) ≤ … + 2 * (tip S num w C C - whole w)
    · have o1 := (orth (x + 1) m w r u u0).1
      --> o1 : ((ip w) ((Φ (x + 1)) r)) ((Φ (x + 1 + 1)) u) = 0
      have o2 := (orth x x1 w r u u0).2.1
      --> o2 : ((ip w) ((Φ x) (mirror u))) ((Φ (x + 1)) r) = 0
      have o3 := (orth x x1 w (mirror u) u u0).2.2 m
      --> o3 : ((ip w) ((Φ x) (mirror u))) ((Φ (x + 2)) u) = 0
      have sw {p q} (z : ip w p q = 0) : ip w q p = 0 := by rw [ip_comm, z]
      simp only [map_sub, LinearMap.sub_apply, o1, o2, o3, sw o1, sw o2, sw o3]
      --> ⊢ ((ip w) ((Φ (x + 1)) r)) ((Φ (x + 1)) r) - 0 - 0 - (0 - ((ip w) ((Φ x) (mirror u))) ((Φ x) (mirror u)) - 0) - (0 - 0 - ((ip w) ((Φ (x + 2)) u)) ((Φ (x + 2)) u)) ≤ …
      rw [← Real.sq_sqrt (ip_nonneg w0 (Φ (x + 1) r)), iso _ x1, iso _ m, iso x (by omega),
        tip_mirror, leak]
      --> ⊢ √(tip S num w r r) ^ 2 - 0 - 0 - (0 - (tip S num w C C - whole w) - 0) - (0 - 0 - (tip S num w C C - whole w)) ≤ …
      grw [s1] at s2
      --> s2 : size r ≤ size (H - Y - mirror Y) + 2 * (√(tip S num w Y Y - 2 * mip num w (proj S A Y) (flip M) + mip num w M M) + √(whole w - mip num w M M))
      have := pow_le_pow_left₀ (Real.sqrt_nonneg _) s2 2
      --> this : √(tip S num w r r) ^ 2 ≤ (size (H - Y - mirror Y) + 2 * (√(tip S num w Y Y - 2 * mip num w (proj S A Y) (flip M) + mip num w M M) + √(whole w - mip num w M M))) ^ 2
      simp only [size] at this
      --> this : √(tip S num w r r) ^ 2 ≤ (√(tip S num w (H - Y - mirror Y) (H - Y - mirror Y)) + …) ^ 2
      linarith

end Holstein
end

/-! ## The local bound, from the facts -/

namespace Holstein
open Numerics

lemma local_bound (F : Facts) (ψ : St →₀ ℝ) (v : hole ≤ top → ∀ x, ψ (x, .single x hole) = 0) :
    0 ≤ En (fun N => omega * N - floorAt N) (fun _ => 1) (fun _ => g) ψ := by
  obtain ⟨h0, h1, h2, h3, h4, hG, h5⟩ := F.1
  --> h0 : 0 < omega;  h1 : 0 < far;  h2 : far ≤ omega
  --> h3 : 2 + g2 / omega + highestFloor ≤ 2 * omega * ↑cap
  --> h4 : 2 + g2 / far + highestFloor ≤ (omega - far) * ↑top
  --> hG : ∀ N < top + 1, energyFloor N ≤ highestFloor
  --> h5 : ∀ R < top + 1, ∀ L < cap, ∀ n < top + 1 - L - R, L + R = 0 ∧ n = hole ∨ floorAt (L + n + R) ≤ localEnergy L n R ∧ floorAt (R + n + L) ≤ localEnergy R n L
  have ok {L n R} (h : floorAt (L + n + R) ≤ localEnergy L n R) :
      LocalOK omega g floorAt hopWeight emitWeight L n R := by
    rw [localEnergy, g2] at h; rw [LocalOK]; /-> h : floorAt (L + n + R) ≤ omega * ↑(L + n + R) - (hopWeight (L + n) R + 1 / hopWeight L (n + R) + g ^ 2 / emitWeight L n R + ↑n * emitWeight L (n - 1) R)  ⊢ hopWeight (L + n) R + 1 / hopWeight L (n + R) + g ^ 2 / emitWeight L n R + ↑n * emitWeight L (n - 1) R ≤ omega * ↑(L + n + R) - floorAt (L + n + R) -/ linarith
  refine bound_local (z := hopWeight) (κ := emitWeight) (fun L R => ?_) (fun L n R => ?_) ψ
    fun L n R => (bound_finite (G := floorAt) (z := hopWeight) (κ := emitWeight) h0
      (fun N => hG _ (by omega)) h1 (fun L R h => if_pos h) (fun L n R h => if_pos h)
      (fun L n R h h' => (if_neg h).trans (if_pos h')) h3 h2 h4
      (fun R a L b n c => (h5 R a L b n c).imp_right (And.imp ok ok)) L n R).imp_left
        fun ⟨a, b, c⟩ => ⟨a, b ▸ v c⟩
  --> L R : ℕ  ⊢ 0 < hopWeight L R
  · rw [hopWeight]; /-> ⊢ 0 < if cap ≤ min L R ∨ top ≤ L + R then 1 else max (hopGuess L R) 1e-30 -/ split_ifs <;> positivity
  --> L n R : ℕ  ⊢ 0 < emitWeight L n R
  · rw [emitWeight]; /-> ⊢ 0 < if cap ≤ min L R then omega else if top ≤ L + n + R then far else max (emitGuess L n R) 1e-30 -/ split_ifs <;> positivity

lemma claim_bound (E : ℝ) : Claim E ↔ Bound omega g E := by
  rw [claim_iff, show frequency = omega by norm_num [frequency, omega],
    show coupling = g by norm_num [coupling, g]]

end Holstein

/-! ## From the facts to the trial states -/

noncomputable section
namespace Holstein
open Finset
open Numerics

lemma cut {f : ℕ → ℝ} {m n : ℕ} (h : m ≤ n) (z : ∀ b, m ≤ b → b < n → f b = 0) :
    ∑ b ∈ range n, f b = ∑ b ∈ range m, f b :=
  (sum_subset (range_mono h) fun b p q => z b (by simpa using q) (mem_range.1 p)).symm

lemma cut_ite (f : ℕ → ℝ) {m n : ℕ} (h : m ≤ n) :
    ∑ b ∈ range n, (if b < m then f b else 0) = ∑ b ∈ range m, f b :=
  (cut h fun _ p _ => if_neg (by omega)).trans (sum_congr rfl fun _ p => if_pos (mem_range.1 p))

lemma blocks (f : ℕ → ℝ) (m n : ℕ) :
    ∑ p ∈ range m, ∑ k ∈ range n, f (p * n + k) = ∑ k ∈ range (m * n), f k := by
  induction m with
  | zero => simp
  | succ m ih => rw [sum_range_succ, ih, Nat.succ_mul, sum_range_add]

lemma chunks (f : ℕ → ℝ) (w m n : ℕ) (h : n ≤ m * w) :
    ∑ p ∈ range m, ∑ k ∈ range (min w (n - w * p)), f (w * p + k) = ∑ k ∈ range n, f k := by
  rw [← cut_ite f h, ← blocks]
  --> ⊢ … = ∑ p ∈ range m, ∑ k ∈ range w, if p * w + k < n then f (p * w + k) else 0
  refine sum_congr rfl fun p _ => ?_
  --> p : ℕ;  x✝ : p ∈ range m
  --> ⊢ ∑ k ∈ range (min w (n - w * p)), f (w * p + k) = ∑ k ∈ range w, if p * w + k < n then f (p * w + k) else 0
  rw [← cut_ite _ (min_le_left w _), mul_comm p]
  --> ⊢ (∑ b ∈ range w, if b < min w (n - w * p) then f (w * p + b) else 0) = ∑ k ∈ range w, if w * p + k < n then f (w * p + k) else 0
  exact sum_congr rfl fun k m => if_congr (by have := mem_range.1 m; omega) rfl rfl

lemma in_parts (f : ℕ → ℝ) (r : ℕ) : ∑ p ∈ range ((r + 48) / 49),
    ∑ m ∈ range ((min 49 (r - 49 * p) + 6) / 7), ∑ k ∈ range (min 7 (min 49 (r - 49 * p) - 7 * m)),
    (if 49 * p + (7 * m + k) < r then f (49 * p + (7 * m + k)) else 0) = ∑ k ∈ range r, f k := by
  rw [← cut_ite f le_rfl, ← chunks _ 49 ((r + 48) / 49) r (by omega)]
  --> ⊢ … = ∑ p ∈ range ((r + 48) / 49), ∑ k ∈ range (min 49 (r - 49 * p)), if 49 * p + k < r then f (49 * p + k) else 0
  exact sum_congr rfl fun p _ =>
    chunks (fun k => if 49 * p + k < r then f (49 * p + k) else 0) 7 _ _ (by omega)

lemma panels (f : ℕ → ℝ) (q r : ℕ) : ∑ k ∈ range (q * panel + r), f k =
    ∑ p ∈ range q, ∑ k ∈ range panel, f (p * panel + k) + ∑ k ∈ range r, f (q * panel + k) := by
  rw [sum_range_add, blocks]

lemma split_index (q : ℕ) {r : ℕ} (h : r < panel) :
    (q * panel + r) / panel = q ∧ (q * panel + r) % panel = r :=
  (Nat.div_mod_unique (by omega)).2 ⟨by ring, h⟩

lemma exists_index {j : ℕ} (h : j < 8 * panel) : ∃ q < 8, ∃ r < panel, j = q * panel + r :=
  ⟨j / panel, Nat.div_lt_of_lt_mul (by omega), j % panel, Nat.mod_lt _ (by omega),
    (Nat.div_add_mod' _ _).symm⟩

lemma ldl_panel (q i r s : ℕ) (h : q < 8) : ldlPanel q i r s =
    if stateC i < q * panel + r then 0 else if s = 0 then gram i (q * panel + r) -
      (∑ p ∈ range q, ∑ k ∈ range panel,
        ldlPanel p i k 0 * ldlPanel p (i - stateC i + (q * panel + r)) k 1 +
      ∑ k ∈ range r, ldlPanel q i k 0 * ldlPanel q (i - stateC i + (q * panel + r)) k 1)
    else ldlPanel q i r 0 / ldlPanel q (i - stateC i + (q * panel + r)) r 0 := by
  interval_cases q
  --> h : 0 < 8
  --> ⊢ ldlPanel 0 i r s = if stateC i < 0 * panel + r then 0 else if s = 0 then gram i (0 * panel + r) - (∑ p ∈ range 0, ∑ k ∈ range panel, ldlPanel p i k 0 * ldlPanel p (i - stateC i + (0 * panel + r)) k 1 + ∑ k ∈ range r, ldlPanel 0 i k 0 * ldlPanel 0 (i - stateC i + (0 * panel + r)) k 1) else ldlPanel 0 i r 0 / ldlPanel 0 (i - stateC i + (0 * panel + r)) r 0
  · simp only [ldlPanel, Nat.reduceEqDiff, ↓reduceIte, sum_range_succ, sum_range_zero, zero_add, ← sub_sub, sub_zero]
    --> ⊢ ldl0 i r s = if stateC i < 0 * panel + r then 0 else if s = 0 then gram i (0 * panel + r) - ∑ x ∈ range r, ldl0 i x 0 * ldl0 (i - stateC i + (0 * panel + r)) x 1 else ldl0 i r 0 / ldl0 (i - stateC i + (0 * panel + r)) r 0
    rw [ldl0, ldlHead0, ← in_parts _ r]; split_ifs <;> rfl
  --> h : 1 < 8
  --> ⊢ ldlPanel 1 i r s = if stateC i < 1 * panel + r then 0 else if s = 0 then gram i (1 * panel + r) - (∑ p ∈ range 1, ∑ k ∈ range panel, ldlPanel p i k 0 * ldlPanel p (i - stateC i + (1 * panel + r)) k 1 + ∑ k ∈ range r, ldlPanel 1 i k 0 * ldlPanel 1 (i - stateC i + (1 * panel + r)) k 1) else ldlPanel 1 i r 0 / ldlPanel 1 (i - stateC i + (1 * panel + r)) r 0
  · simp only [ldlPanel, Nat.reduceEqDiff, ↓reduceIte, sum_range_succ, sum_range_zero, zero_add, ← sub_sub, sub_zero]
    --> ⊢ ldl1 i r s = if stateC i < 1 * panel + r then 0 else if s = 0 then gram i (1 * panel + r) - ∑ x ∈ range panel, ldl0 i x 0 * ldl0 (i - stateC i + (1 * panel + r)) x 1 - ∑ x ∈ range r, ldl1 i x 0 * ldl1 (i - stateC i + (1 * panel + r)) x 1 else ldl1 i r 0 / ldl1 (i - stateC i + (1 * panel + r)) r 0
    rw [ldl1, ldlHead1, ← in_parts _ r]; split_ifs <;> rfl
  --> h : 2 < 8
  --> ⊢ ldlPanel 2 i r s = if stateC i < 2 * panel + r then 0 else if s = 0 then gram i (2 * panel + r) - (∑ p ∈ range 2, ∑ k ∈ range panel, ldlPanel p i k 0 * ldlPanel p (i - stateC i + (2 * panel + r)) k 1 + ∑ k ∈ range r, ldlPanel 2 i k 0 * ldlPanel 2 (i - stateC i + (2 * panel + r)) k 1) else ldlPanel 2 i r 0 / ldlPanel 2 (i - stateC i + (2 * panel + r)) r 0
  · simp only [ldlPanel, Nat.reduceEqDiff, ↓reduceIte, sum_range_succ, sum_range_zero, zero_add, ← sub_sub, sub_zero]
    --> ⊢ ldl2 i r s = if stateC i < 2 * panel + r then 0 else if s = 0 then gram i (2 * panel + r) - ∑ x ∈ range panel, ldl0 i x 0 * ldl0 (i - stateC i + (2 * panel + r)) x 1 - ∑ x ∈ range panel, ldl1 i x 0 * ldl1 (i - stateC i + (2 * panel + r)) x 1 - ∑ x ∈ range r, ldl2 i x 0 * ldl2 (i - stateC i + (2 * panel + r)) x 1 else ldl2 i r 0 / ldl2 (i - stateC i + (2 * panel + r)) r 0
    rw [ldl2, ldlHead2, ← in_parts _ r]; split_ifs <;> rfl
  --> h : 3 < 8
  --> ⊢ ldlPanel 3 i r s = if stateC i < 3 * panel + r then 0 else if s = 0 then gram i (3 * panel + r) - (∑ p ∈ range 3, ∑ k ∈ range panel, ldlPanel p i k 0 * ldlPanel p (i - stateC i + (3 * panel + r)) k 1 + ∑ k ∈ range r, ldlPanel 3 i k 0 * ldlPanel 3 (i - stateC i + (3 * panel + r)) k 1) else ldlPanel 3 i r 0 / ldlPanel 3 (i - stateC i + (3 * panel + r)) r 0
  · simp only [ldlPanel, Nat.reduceEqDiff, ↓reduceIte, sum_range_succ, sum_range_zero, zero_add, ← sub_sub, sub_zero]
    rw [ldl3, ldlHead3, ← in_parts _ r]; split_ifs <;> rfl
  --> h : 4 < 8
  --> ⊢ ldlPanel 4 i r s = if stateC i < 4 * panel + r then 0 else if s = 0 then gram i (4 * panel + r) - (∑ p ∈ range 4, ∑ k ∈ range panel, ldlPanel p i k 0 * ldlPanel p (i - stateC i + (4 * panel + r)) k 1 + ∑ k ∈ range r, ldlPanel 4 i k 0 * ldlPanel 4 (i - stateC i + (4 * panel + r)) k 1) else ldlPanel 4 i r 0 / ldlPanel 4 (i - stateC i + (4 * panel + r)) r 0
  · simp only [ldlPanel, Nat.reduceEqDiff, ↓reduceIte, sum_range_succ, sum_range_zero, zero_add, ← sub_sub, sub_zero]
    rw [ldl4, ldlHead4, ← in_parts _ r]; split_ifs <;> rfl
  --> h : 5 < 8
  --> ⊢ ldlPanel 5 i r s = if stateC i < 5 * panel + r then 0 else if s = 0 then gram i (5 * panel + r) - (∑ p ∈ range 5, ∑ k ∈ range panel, ldlPanel p i k 0 * ldlPanel p (i - stateC i + (5 * panel + r)) k 1 + ∑ k ∈ range r, ldlPanel 5 i k 0 * ldlPanel 5 (i - stateC i + (5 * panel + r)) k 1) else ldlPanel 5 i r 0 / ldlPanel 5 (i - stateC i + (5 * panel + r)) r 0
  · simp only [ldlPanel, Nat.reduceEqDiff, ↓reduceIte, sum_range_succ, sum_range_zero, zero_add, ← sub_sub, sub_zero]
    rw [ldl5, ldlHead5, ← in_parts _ r]; split_ifs <;> rfl
  --> h : 6 < 8
  --> ⊢ ldlPanel 6 i r s = if stateC i < 6 * panel + r then 0 else if s = 0 then gram i (6 * panel + r) - (∑ p ∈ range 6, ∑ k ∈ range panel, ldlPanel p i k 0 * ldlPanel p (i - stateC i + (6 * panel + r)) k 1 + ∑ k ∈ range r, ldlPanel 6 i k 0 * ldlPanel 6 (i - stateC i + (6 * panel + r)) k 1) else ldlPanel 6 i r 0 / ldlPanel 6 (i - stateC i + (6 * panel + r)) r 0
  · simp only [ldlPanel, Nat.reduceEqDiff, ↓reduceIte, sum_range_succ, sum_range_zero, zero_add, ← sub_sub, sub_zero]
    rw [ldl6, ldlHead6, ← in_parts _ r]; split_ifs <;> rfl
  --> h : 7 < 8
  --> ⊢ ldlPanel 7 i r s = if stateC i < 7 * panel + r then 0 else if s = 0 then gram i (7 * panel + r) - (∑ p ∈ range 7, ∑ k ∈ range panel, ldlPanel p i k 0 * ldlPanel p (i - stateC i + (7 * panel + r)) k 1 + ∑ k ∈ range r, ldlPanel 7 i k 0 * ldlPanel 7 (i - stateC i + (7 * panel + r)) k 1) else ldlPanel 7 i r 0 / ldlPanel 7 (i - stateC i + (7 * panel + r)) r 0
  · simp only [ldlPanel, Nat.reduceEqDiff, ↓reduceIte, sum_range_succ, sum_range_zero, zero_add, ← sub_sub, sub_zero]
    rw [ldl7, ldlHead7, ← in_parts _ r]; split_ifs <;> rfl

lemma ldl_eq (i j s : ℕ) (h : j < 8 * panel) : ldl i j s = if stateC i < j then 0 else
    if s = 0 then gram i j - ∑ k ∈ range j, ldl i k 0 * ldl (i - stateC i + j) k 1
    else ldl i j 0 / ldl (i - stateC i + j) j 0 := by
  obtain ⟨q, hq, r, hr, rfl⟩ := exists_index h
  --> q : ℕ;  hq : q < 8;  r : ℕ;  hr : r < panel;  h : q * panel + r < 8 * panel
  --> ⊢ ldl i (q * panel + r) s = if stateC i < q * panel + r then 0 else if s = 0 then gram i (q * panel + r) - ∑ k ∈ range (q * panel + r), ldl i k 0 * ldl (i - stateC i + (q * panel + r)) k 1 else ldl i (q * panel + r) 0 / ldl (i - stateC i + (q * panel + r)) (q * panel + r) 0
  have e (q i r s) (h : r < panel) : ldl i (q * panel + r) s = ldlPanel q i r s := by
    rw [ldl, (split_index q h).1, (split_index q h).2]
  rw [e _ _ _ _ hr, ldl_panel _ _ _ _ hq, e _ _ _ _ hr, e _ _ _ _ hr, panels]
  refine if_congr .rfl rfl (if_congr .rfl (congrArg _ (congrArg₂ _
    (sum_congr rfl fun p _ => sum_congr rfl fun k m => ?_) (sum_congr rfl fun k m => ?_))) rfl) <;>
  · rw [mem_range] at m
    rw [e _ _ _ _ (by omega), e _ _ _ _ (by omega)]

lemma inverse_panel (q i r : ℕ) (h : q < 8) : inversePanel q i r = if q * panel + r = 0 then 1 else
    if dim (stateT i) (stateN i) ≤ stateC i + (q * panel + r) then 0 else
      0 - (∑ p ∈ range q, ∑ k ∈ range panel,
        multiplier (i + (q * panel + r)) (stateC i + (p * panel + k)) * inversePanel p i k +
      ∑ k ∈ range r,
        multiplier (i + (q * panel + r)) (stateC i + (q * panel + k)) * inversePanel q i k) := by
  interval_cases q
  --> h : 0 < 8
  --> ⊢ inversePanel 0 i r = if 0 * panel + r = 0 then 1 else if dim (stateT i) (stateN i) ≤ stateC i + (0 * panel + r) then 0 else 0 - (∑ p ∈ range 0, ∑ k ∈ range panel, multiplier (i + (0 * panel + r)) (stateC i + (p * panel + k)) * inversePanel p i k + ∑ k ∈ range r, multiplier (i + (0 * panel + r)) (stateC i + (0 * panel + k)) * inversePanel 0 i k)
  · simp only [inversePanel, Nat.reduceEqDiff, ↓reduceIte, sum_range_succ, sum_range_zero, zero_add, ← sub_sub, sub_zero]
    --> ⊢ inverse0 i r = if 0 * panel + r = 0 then 1 else if … then 0 else 0 - ∑ x ∈ range r, multiplier (i + (0 * panel + r)) (stateC i + (0 * panel + x)) * inverse0 i x
    rw [inverse0, inverseHead0, ← in_parts _ r]; split_ifs <;> rfl
  --> h : 1 < 8
  --> ⊢ inversePanel 1 i r = if 1 * panel + r = 0 then 1 else if dim (stateT i) (stateN i) ≤ stateC i + (1 * panel + r) then 0 else 0 - (∑ p ∈ range 1, ∑ k ∈ range panel, multiplier (i + (1 * panel + r)) (stateC i + (p * panel + k)) * inversePanel p i k + ∑ k ∈ range r, multiplier (i + (1 * panel + r)) (stateC i + (1 * panel + k)) * inversePanel 1 i k)
  · simp only [inversePanel, Nat.reduceEqDiff, ↓reduceIte, sum_range_succ, sum_range_zero, zero_add, ← sub_sub, sub_zero]
    --> ⊢ inverse1 i r = if 1 * panel + r = 0 then 1 else if … then 0 else 0 - ∑ x ∈ range panel, multiplier (i + (1 * panel + r)) (stateC i + (0 * panel + x)) * inverse0 i x - ∑ x ∈ range r, multiplier (i + (1 * panel + r)) (stateC i + (1 * panel + x)) * inverse1 i x
    rw [inverse1, inverseHead1, ← in_parts _ r]; split_ifs <;> rfl
  --> h : 2 < 8
  --> ⊢ inversePanel 2 i r = if 2 * panel + r = 0 then 1 else if dim (stateT i) (stateN i) ≤ stateC i + (2 * panel + r) then 0 else 0 - (∑ p ∈ range 2, ∑ k ∈ range panel, multiplier (i + (2 * panel + r)) (stateC i + (p * panel + k)) * inversePanel p i k + ∑ k ∈ range r, multiplier (i + (2 * panel + r)) (stateC i + (2 * panel + k)) * inversePanel 2 i k)
  · simp only [inversePanel, Nat.reduceEqDiff, ↓reduceIte, sum_range_succ, sum_range_zero, zero_add, ← sub_sub, sub_zero]
    --> ⊢ inverse2 i r = if 2 * panel + r = 0 then 1 else if … then 0 else 0 - ∑ x ∈ range panel, multiplier (i + (2 * panel + r)) (stateC i + (0 * panel + x)) * inverse0 i x - ∑ x ∈ range panel, multiplier (i + (2 * panel + r)) (stateC i + (1 * panel + x)) * inverse1 i x - ∑ x ∈ range r, multiplier (i + (2 * panel + r)) (stateC i + (2 * panel + x)) * inverse2 i x
    rw [inverse2, inverseHead2, ← in_parts _ r]; split_ifs <;> rfl
  --> h : 3 < 8
  --> ⊢ inversePanel 3 i r = if 3 * panel + r = 0 then 1 else if dim (stateT i) (stateN i) ≤ stateC i + (3 * panel + r) then 0 else 0 - (∑ p ∈ range 3, ∑ k ∈ range panel, multiplier (i + (3 * panel + r)) (stateC i + (p * panel + k)) * inversePanel p i k + ∑ k ∈ range r, multiplier (i + (3 * panel + r)) (stateC i + (3 * panel + k)) * inversePanel 3 i k)
  · simp only [inversePanel, Nat.reduceEqDiff, ↓reduceIte, sum_range_succ, sum_range_zero, zero_add, ← sub_sub, sub_zero]
    rw [inverse3, inverseHead3, ← in_parts _ r]; split_ifs <;> rfl
  --> h : 4 < 8
  --> ⊢ inversePanel 4 i r = if 4 * panel + r = 0 then 1 else if dim (stateT i) (stateN i) ≤ stateC i + (4 * panel + r) then 0 else 0 - (∑ p ∈ range 4, ∑ k ∈ range panel, multiplier (i + (4 * panel + r)) (stateC i + (p * panel + k)) * inversePanel p i k + ∑ k ∈ range r, multiplier (i + (4 * panel + r)) (stateC i + (4 * panel + k)) * inversePanel 4 i k)
  · simp only [inversePanel, Nat.reduceEqDiff, ↓reduceIte, sum_range_succ, sum_range_zero, zero_add, ← sub_sub, sub_zero]
    rw [inverse4, inverseHead4, ← in_parts _ r]; split_ifs <;> rfl
  --> h : 5 < 8
  --> ⊢ inversePanel 5 i r = if 5 * panel + r = 0 then 1 else if dim (stateT i) (stateN i) ≤ stateC i + (5 * panel + r) then 0 else 0 - (∑ p ∈ range 5, ∑ k ∈ range panel, multiplier (i + (5 * panel + r)) (stateC i + (p * panel + k)) * inversePanel p i k + ∑ k ∈ range r, multiplier (i + (5 * panel + r)) (stateC i + (5 * panel + k)) * inversePanel 5 i k)
  · simp only [inversePanel, Nat.reduceEqDiff, ↓reduceIte, sum_range_succ, sum_range_zero, zero_add, ← sub_sub, sub_zero]
    rw [inverse5, inverseHead5, ← in_parts _ r]; split_ifs <;> rfl
  --> h : 6 < 8
  --> ⊢ inversePanel 6 i r = if 6 * panel + r = 0 then 1 else if dim (stateT i) (stateN i) ≤ stateC i + (6 * panel + r) then 0 else 0 - (∑ p ∈ range 6, ∑ k ∈ range panel, multiplier (i + (6 * panel + r)) (stateC i + (p * panel + k)) * inversePanel p i k + ∑ k ∈ range r, multiplier (i + (6 * panel + r)) (stateC i + (6 * panel + k)) * inversePanel 6 i k)
  · simp only [inversePanel, Nat.reduceEqDiff, ↓reduceIte, sum_range_succ, sum_range_zero, zero_add, ← sub_sub, sub_zero]
    rw [inverse6, inverseHead6, ← in_parts _ r]; split_ifs <;> rfl
  --> h : 7 < 8
  --> ⊢ inversePanel 7 i r = if 7 * panel + r = 0 then 1 else if dim (stateT i) (stateN i) ≤ stateC i + (7 * panel + r) then 0 else 0 - (∑ p ∈ range 7, ∑ k ∈ range panel, multiplier (i + (7 * panel + r)) (stateC i + (p * panel + k)) * inversePanel p i k + ∑ k ∈ range r, multiplier (i + (7 * panel + r)) (stateC i + (7 * panel + k)) * inversePanel 7 i k)
  · simp only [inversePanel, Nat.reduceEqDiff, ↓reduceIte, sum_range_succ, sum_range_zero, zero_add, ← sub_sub, sub_zero]
    rw [inverse7, inverseHead7, ← in_parts _ r]; split_ifs <;> rfl

lemma inverse_eq (i j : ℕ) (h : j < 8 * panel) : inverse i j = if j = 0 then 1 else
    if dim (stateT i) (stateN i) ≤ stateC i + j then 0 else
      -∑ k ∈ range j, ldl (i + j) (stateC i + k) 1 * inverse i k := by
  obtain ⟨q, hq, r, hr, rfl⟩ := exists_index h
  --> q : ℕ;  hq : q < 8;  r : ℕ;  hr : r < panel;  h : q * panel + r < 8 * panel
  --> ⊢ inverse i (q * panel + r) = if q * panel + r = 0 then 1 else if dim (stateT i) (stateN i) ≤ stateC i + (q * panel + r) then 0 else -∑ k ∈ range (q * panel + r), ldl (i + (q * panel + r)) (stateC i + k) 1 * inverse i k
  have e (q r) (h : r < panel) : inverse i (q * panel + r) = inversePanel q i r := by
    rw [inverse, (split_index q h).1, (split_index q h).2]
  rw [e _ _ hr, inverse_panel _ _ _ hq, panels, zero_sub]
  refine if_congr .rfl rfl (if_congr .rfl rfl (congrArg _ (congrArg₂ _
    (sum_congr rfl fun p _ => sum_congr rfl fun k m => ?_) (sum_congr rfl fun k m => ?_)))) <;>
  · rw [mem_range] at m
    rw [e _ _ (by omega), multiplier]

lemma inverse_zero (i : ℕ) : inverse i 0 = 1 := by
  rw [inverse, Nat.zero_div, Nat.zero_mod, inverse_panel _ _ _ (by omega), if_pos (by omega)]

lemma wordDot_eq (x y : ℕ) : (wordDot x y : ℝ) =
    ∑ r ∈ range 3, (digit x r - offset) * (digit y r - offset) + 9895604649984 := by
  simp only [wordDot, digit, offset, sum_range_succ, sum_range_zero, if_true, one_ne_zero,
    if_false, OfNat.ofNat_ne_zero, OfNat.ofNat_ne_one]
  rw [Nat.cast_add, Nat.cast_mul 1048576, Nat.cast_sub (by omega)]
  push_cast; ring

lemma segmentDot_eq (s u : ℕ) {B : ℕ} (hB : 1024 ≤ B) : (segmentDot s u : ℝ) =
    ∑ b ∈ range (B * 3), limb s b * limb u b + 10133099161583616 := by
  simp only [segmentDot]
  --> ⊢ ↑(∑ i ∈ range (min (s % 1024) (u % 1024)), wordDot (word (s / 1024 + i)) (word (u / 1024 + i)) + 9895604649984 * (1024 - min (s % 1024) (u % 1024))) = …
  generalize hn : min (s % 1024) (u % 1024) = n
  --> n : ℕ;  hn : min (s % 1024) (u % 1024) = n  ⊢ ↑(∑ i ∈ range n, … + 9895604649984 * (1024 - n)) = …
  rw [cut (m := n * 3) (by omega) fun b p _ => by
    --> b : ℕ;  p : n * 3 ≤ b;  x✝ : b < B * 3  ⊢ limb s b * limb u b = 0
    simp only [limb, ite_zero_mul_ite_zero]; exact if_neg (by omega), ← blocks,
    Nat.cast_add, Nat.cast_mul, Nat.cast_sub (by omega), Nat.cast_sum]
  --> ⊢ ∑ x ∈ range n, ↑(wordDot (word (s / 1024 + x)) (word (u / 1024 + x))) + ↑9895604649984 * (↑1024 - ↑n) = ∑ p ∈ range n, ∑ k ∈ range 3, limb s (p * 3 + k) * limb u (p * 3 + k) + 10133099161583616
  have : ∀ p ∈ range n, ∑ k ∈ range 3, limb s (p * 3 + k) * limb u (p * 3 + k) =
      wordDot (word (s / 1024 + p)) (word (u / 1024 + p)) - 9895604649984 := fun p m => by
    --> p : ℕ;  m : p ∈ range n  ⊢ … = ↑(wordDot (word (s / 1024 + p)) (word (u / 1024 + p))) - 9895604649984
    rw [wordDot_eq, add_sub_cancel_right]
    --> ⊢ … = ∑ r ∈ range 3, (↑(digit (word (s / 1024 + p)) r) - offset) * (↑(digit (word (u / 1024 + p)) r) - offset)
    refine sum_congr rfl fun k m' => ?_
    --> k : ℕ;  m' : k ∈ range 3
    --> ⊢ … = (↑(digit (word (s / 1024 + p)) k) - offset) * (↑(digit (word (u / 1024 + p)) k) - offset)
    rw [mem_range] at m m'
    --> m : p < n;  m' : k < 3
    rw [limb, limb, show (p * 3 + k) / 3 = p by omega, show (p * 3 + k) % 3 = k by omega,
      if_pos (by omega), if_pos (by omega)]
  rw [sum_congr rfl this]
  --> ⊢ … = ∑ x ∈ range n, (↑(wordDot (word (s / 1024 + x)) (word (u / 1024 + x))) - 9895604649984) + 10133099161583616
  simp only [sum_sub_distrib, sum_const, card_range, nsmul_eq_mul]; push_cast; /-> ⊢ … + 9895604649984 * (1024 - ↑n) = ∑ x ∈ range n, … - ↑n * 9895604649984 + 10133099161583616 -/ ring

lemma dot_eq (v u k0 n : ℕ) (D : ℕ → ℕ) (h : ∀ k < n, ∀ b, D (k0 + k) ≤ b → val u (k0 + k) b = 0) :
    dot v u k0 n = ∑ k ∈ range n, ∑ b ∈ range (D (k0 + k)), val v (k0 + k) b * val u (k0 + k) b := by
  trans ∑ k ∈ range n, ∑ l ∈ range (limbs v), ∑ m ∈ range (limbs u), radix (l + m) *
    (segmentDot (Numerics.segment v l (k0 + k)) (Numerics.segment u m (k0 + k)) - 10133099161583616)
  --> ⊢ dot v u k0 n = ∑ k ∈ range n, ∑ l ∈ range (limbs v), ∑ m ∈ range (limbs u), radix (l + m) * (↑(segmentDot (Numerics.segment v l (k0 + k)) (Numerics.segment u m (k0 + k))) - 10133099161583616)
  · rw [dot, sum_comm (s := range n)]
    --> ⊢ ∑ l ∈ range (limbs v), ∑ m ∈ range (limbs u), radix (l + m) * (↑(∑ k ∈ range n, segmentDot (Numerics.segment v l (k0 + k)) (Numerics.segment u m (k0 + k))) - ↑(10133099161583616 * n)) = ∑ y ∈ range (limbs v), ∑ x ∈ range n, ∑ m ∈ range (limbs u), radix (y + m) * (↑(segmentDot (Numerics.segment v y (k0 + x)) (Numerics.segment u m (k0 + x))) - 10133099161583616)
    refine sum_congr rfl fun l _ => ?_
    --> l : ℕ;  x✝ : l ∈ range (limbs v)
    --> ⊢ … = ∑ x ∈ range n, ∑ m ∈ range (limbs u), radix (l + m) * (↑(segmentDot (Numerics.segment v l (k0 + x)) (Numerics.segment u m (k0 + x))) - 10133099161583616)
    rw [sum_comm (s := range n)]
    --> ⊢ … = ∑ y ∈ range (limbs u), ∑ x ∈ range n, radix (l + y) * (↑(segmentDot (Numerics.segment v l (k0 + x)) (Numerics.segment u y (k0 + x))) - 10133099161583616)
    refine sum_congr rfl fun m _ => ?_
    --> m : ℕ;  x✝ : m ∈ range (limbs u)
    --> ⊢ … = ∑ x ∈ range n, radix (l + m) * (↑(segmentDot (Numerics.segment v l (k0 + x)) (Numerics.segment u m (k0 + x))) - 10133099161583616)
    rw [← mul_sum, sum_sub_distrib, sum_const, card_range, nsmul_eq_mul]; push_cast; /-> ⊢ radix (l + m) * (∑ x ∈ range n, … - 10133099161583616 * ↑n) = radix (l + m) * (∑ x ∈ range n, ↑(segmentDot (Numerics.segment v l (k0 + x)) (Numerics.segment u m (k0 + x))) - ↑n * 10133099161583616) -/ ring
  --> ⊢ ∑ k ∈ range n, ∑ l ∈ range (limbs v), ∑ m ∈ range (limbs u), radix (l + m) * (↑(segmentDot (Numerics.segment v l (k0 + k)) (Numerics.segment u m (k0 + k))) - 10133099161583616) = …
  refine sum_congr rfl fun k m => ?_
  --> k : ℕ;  m : k ∈ range n
  --> ⊢ ∑ l ∈ range (limbs v), ∑ m ∈ range (limbs u), radix (l + m) * (↑(segmentDot (Numerics.segment v l (k0 + k)) (Numerics.segment u m (k0 + k))) - 10133099161583616) = ∑ b ∈ range (D (k0 + k)), Numerics.val v (k0 + k) b * Numerics.val u (k0 + k) b
  rw [← cut (m := D (k0 + k)) (n := (D (k0 + k) + 1024) * 3) (by omega) fun b p _ => by
    --> b : ℕ;  p : D (k0 + k) ≤ b;  x✝ : b < (D (k0 + k) + 1024) * 3
    --> ⊢ Numerics.val v (k0 + k) b * Numerics.val u (k0 + k) b = 0
    rw [h k (mem_range.1 m) b p, mul_zero]]
  --> ⊢ … = ∑ b ∈ range ((D (k0 + k) + 1024) * 3), …
  simp only [segmentDot_eq _ _ (Nat.le_add_left 1024 (D (k0 + k))), add_sub_cancel_right,
    Numerics.val, sum_mul_sum]
  --> ⊢ ∑ x ∈ range (limbs v), ∑ x_1 ∈ range (limbs u), radix (x + x_1) * ∑ b ∈ range ((D (k0 + k) + 1024) * 3), limb (Numerics.segment v x (k0 + k)) b * limb (Numerics.segment u x_1 (k0 + k)) b = ∑ b ∈ range ((D (k0 + k) + 1024) * 3), ∑ i ∈ range (limbs v), ∑ j ∈ range (limbs u), radix i * limb (Numerics.segment v i (k0 + k)) b * (radix j * limb (Numerics.segment u j (k0 + k)) b)
  generalize range ((D (k0 + k) + 1024) * 3) = I
  --> I : Finset ℕ
  --> ⊢ ∑ x ∈ range (limbs v), ∑ x_1 ∈ range (limbs u), radix (x + x_1) * ∑ b ∈ I, … = ∑ b ∈ I, …
  simp only [sum_comm (s := I), mul_sum]
  --> ⊢ ∑ x ∈ range (limbs v), ∑ x_1 ∈ range (limbs u), ∑ i ∈ I, radix (x + x_1) * (limb (Numerics.segment v x (k0 + k)) i * limb (Numerics.segment u x_1 (k0 + k)) i) = ∑ x ∈ range (limbs v), ∑ y ∈ range (limbs u), ∑ x_1 ∈ I, radix x * limb (Numerics.segment v x (k0 + k)) x_1 * (radix y * limb (Numerics.segment u y (k0 + k)) x_1)
  exact sum_congr rfl fun _ _ => sum_congr rfl fun _ _ => sum_congr rfl fun _ _ => by
    --> x✝⁴ : x✝⁵ ∈ range (limbs v);  x✝² : x✝³ ∈ range (limbs u);  x✝ : x✝¹ ∈ I
    --> ⊢ radix (x✝⁵ + x✝³) * (limb (Numerics.segment v x✝⁵ (k0 + k)) x✝¹ * limb (Numerics.segment u x✝³ (k0 + k)) x✝¹) = radix x✝⁵ * limb (Numerics.segment v x✝⁵ (k0 + k)) x✝¹ * (radix x✝³ * limb (Numerics.segment u x✝³ (k0 + k)) x✝¹)
    simp only [radix, pow_add]; /-> ⊢ 2097152 ^ x✝⁵ * 2097152 ^ x✝³ * … = 2097152 ^ x✝⁵ * … * (2097152 ^ x✝³ * …) -/ ring

lemma excess_zero {v k w : ℕ} (h : excess v k w = 0) (b) (m : w ≤ b) : val v k b = 0 := by
  rw [excess, add_eq_zero_iff_of_nonneg (by positivity) (by positivity),
    add_eq_zero_iff_of_nonneg (by positivity) (by positivity), abs_eq_zero, abs_eq_zero,
    Nat.cast_eq_zero, sum_eq_zero_iff] at h
  --> h : ((∀ i ∈ range (limbs v), 3 * (Numerics.segment v i k % 1024) - (w + 2) = 0) ∧ Numerics.val v k w = 0) ∧ Numerics.val v k (w + 1) = 0
  obtain rfl | rfl | c : b = w ∨ b = w + 1 ∨ w + 2 ≤ b := by omega
  · exact h.1.2
  --> ⊢ Numerics.val v k (w + 1) = 0
  · exact h.2
  · exact sum_eq_zero fun l p => by
      --> l : ℕ;  p : l ∈ range (limbs v)  ⊢ radix l * limb (Numerics.segment v l k) b = 0
      have := h.1.1 l p
      --> this : 3 * (Numerics.segment v l k % 1024) - (w + 2) = 0
      rw [limb, if_neg (by omega), mul_zero]

lemma gram_schmidt (D : ℕ) (Γ W Z : ℕ → ℕ → ℝ) (sym : ∀ i < D, ∀ j < D, Γ i j = Γ j i)
    (hW : ∀ c < D, ∀ j ≤ c, W c j = Γ c j - ∑ k ∈ range j, W c k * (W j k / W k k))
    (hZ : ∀ j < D, ∀ c, Z j c = (if c = j then 1 else 0) - ∑ k ∈ range j, W j k / W k k * Z k c)
    (tri : ∀ j c, j ≤ c → Z j c = if c = j then 1 else 0) (pos : ∀ c < D, 0 < W c c)
    (i j) (hi : i < D) (hj : j < D) :
    ∑ c ∈ range D, Z i c / √(W i i) * ∑ d ∈ range D, Z j d / √(W j j) * Γ c d =
      if i = j then 1 else 0 := by
  have one (j) (hj : j < D) (c) (hc : c < D) :
      ∑ d ∈ range D, Z j d * Γ c d = if j < c + 1 then W c j else 0 := by
    induction j using Nat.strong_induction_on with | _ j ih => ?_
    --> ih : ∀ m < j, m < D → ∑ d ∈ range D, Z m d * Γ c d = if m < c + 1 then W c m else 0
    trans Γ c j - ∑ k ∈ range j, if k < c + 1 then W c k * (W j k / W k k) else 0
    --> ⊢ ∑ d ∈ range D, Z j d * Γ c d = Γ c j - ∑ k ∈ range j, if k < c + 1 then W c k * (W j k / W k k) else 0
    · simp only [hZ j hj, sub_mul, sum_sub_distrib, sum_mul]
      --> ⊢ ∑ x ∈ range D, (if x = j then 1 else 0) * Γ c x - ∑ x ∈ range D, ∑ i ∈ range j, W j i / W i i * Z i x * Γ c x = …
      congr 1
      --> ⊢ ∑ x ∈ range D, (if x = j then 1 else 0) * Γ c x = Γ c j
      · simp [hj]
      --> ⊢ ∑ x ∈ range D, ∑ i ∈ range j, W j i / W i i * Z i x * Γ c x = ∑ k ∈ range j, if k < c + 1 then W c k * (W j k / W k k) else 0
      · refine sum_comm.trans (sum_congr rfl fun k m => ?_)
        --> k : ℕ;  m : k ∈ range j
        --> ⊢ ∑ x ∈ range D, W j k / W k k * Z k x * Γ c x = if k < c + 1 then W c k * (W j k / W k k) else 0
        rw [mem_range] at m
        --> m : k < j
        simp only [mul_assoc, ← mul_sum, ih k m (by omega)]; /-> ⊢ (W j k / W k k * if k < c + 1 then W c k else 0) = if k < c + 1 then W c k * (W j k / W k k) else 0 -/ split_ifs <;> ring
    --> ⊢ (Γ c j - ∑ k ∈ range j, if k < c + 1 then W c k * (W j k / W k k) else 0) = if j < c + 1 then W c j else 0
    split_ifs with l
    --> l : j < c + 1  ⊢ (Γ c j - ∑ k ∈ range j, if k < c + 1 then W c k * (W j k / W k k) else 0) = W c j
    · rw [hW c hc j (by omega)]; congr 1
      --> ⊢ (∑ k ∈ range j, if k < c + 1 then W c k * (W j k / W k k) else 0) = ∑ k ∈ range j, W c k * (W j k / W k k)
      exact sum_congr rfl fun k m => if_pos (by have := mem_range.1 m; /-> k : ℕ;  m : k ∈ range j;  this : k < j  ⊢ k < c + 1 -/ omega)
    --> l : ¬j < c + 1  ⊢ (Γ c j - ∑ k ∈ range j, if k < c + 1 then W c k * (W j k / W k k) else 0) = 0
    · rw [cut_ite _ (by omega), sum_range_succ, mul_div_cancel₀ _ (pos c hc).ne',
        hW j hj c (by omega), sym c hc j hj]
      --> ⊢ Γ j c - (∑ x ∈ range c, W c x * (W j x / W x x) + (Γ j c - ∑ k ∈ range c, W j k * (W c k / W k k))) = 0
      rw [sum_congr rfl fun k _ => mul_div_left_comm (W c k) (W j k) (W k k)]; /-> ⊢ Γ j c - (∑ k ∈ range c, W j k * (W c k / W k k) + (Γ j c - ∑ k ∈ range c, W j k * (W c k / W k k))) = 0 -/ ring
  have two (i j) (hj : j < D) (l : i ≤ j) : ∑ c ∈ range D, Z i c / √(W i i) *
      ∑ d ∈ range D, Z j d / √(W j j) * Γ c d = if i = j then 1 else 0 := by
    trans ∑ c ∈ range D, if c = j then if i = j then 1 else 0 else 0
    --> ⊢ … = ∑ c ∈ range D, if c = j then if i = j then 1 else 0 else 0
    · refine sum_congr rfl fun c m => ?_
      --> c : ℕ;  m : c ∈ range D
      --> ⊢ Z i c / √(W i i) * ∑ d ∈ range D, Z j d / √(W j j) * Γ c d = if c = j then if i = j then 1 else 0 else 0
      simp only [div_mul_eq_mul_div, ← sum_div, one j hj c (mem_range.1 m)]
      --> ⊢ Z i c * ((if j < c + 1 then W c j else 0) / √(W j j)) / √(W i i) = if c = j then if i = j then 1 else 0 else 0
      by_cases e : j < c + 1
      --> e : j < c + 1
      · rw [if_pos e, tri i c (by omega)]
        --> ⊢ (if c = i then 1 else 0) * (W c j / √(W j j)) / √(W i i) = if c = j then if i = j then 1 else 0 else 0
        by_cases f : c = i
        --> f : c = i
        · obtain rfl : i = j := by omega
          --> ⊢ (if c = i then 1 else 0) * (W c i / √(W i i)) / √(W i i) = if c = i then if i = i then 1 else 0 else 0
          subst f
          --> hi : i < D;  hj : c < D;  l : c ≤ c;  e : c < c + 1
          --> ⊢ (if c = c then 1 else 0) * (W c c / √(W c c)) / √(W c c) = if c = c then if c = c then 1 else 0 else 0
          simp [(Real.sqrt_pos.2 (pos c hj)).ne']
        --> f : ¬c = i
        · rw [if_neg f, ← ite_and, if_neg (by omega)]; /-> ⊢ 0 * (W c j / √(W j j)) / √(W i i) = 0 -/ simp
      --> e : ¬j < c + 1
      · rw [if_neg e, if_neg (by omega)]; /-> ⊢ Z i c * (0 / √(W j j)) / √(W i i) = 0 -/ simp
    --> ⊢ (∑ c ∈ range D, if c = j then if i = j then 1 else 0 else 0) = if i = j then 1 else 0
    · simp [hj]
  rcases le_total i j with l | l
  --> l : i ≤ j
  · exact two i j hj l
  --> l : j ≤ i
  · simp only [eq_comm (a := i)]
    --> ⊢ ∑ c ∈ range D, Z i c / √(W i i) * ∑ d ∈ range D, Z j d / √(W j j) * Γ c d = if j = i then 1 else 0
    rw [← two j i hi l]
    --> ⊢ … = ∑ c ∈ range D, Z j c / √(W j j) * ∑ d ∈ range D, Z i d / √(W i i) * Γ c d
    simp only [mul_sum]
    --> ⊢ ∑ x ∈ range D, ∑ i_1 ∈ range D, Z i x / √(W i i) * (Z j i_1 / √(W j j) * Γ x i_1) = ∑ x ∈ range D, ∑ i_1 ∈ range D, Z j x / √(W j j) * (Z i i_1 / √(W i i) * Γ x i_1)
    exact sum_comm.trans (sum_congr rfl fun c p => sum_congr rfl fun d q => by
      --> c : ℕ;  p : c ∈ range D;  d : ℕ;  q : d ∈ range D
      --> ⊢ Z i d / √(W i i) * (Z j c / √(W j j) * Γ d c) = Z j c / √(W j j) * (Z i d / √(W i i) * Γ c d)
      rw [sym c (mem_range.1 p) d (mem_range.1 q)]; /-> ⊢ Z i d / √(W i i) * (Z j c / √(W j j) * Γ d c) = Z j c / √(W j j) * (Z i d / √(W i i) * Γ d c) -/ ring)

lemma bessel {κ α : Type} [Fintype κ] [DecidableEq κ] (I : Finset α) (v : κ → α → ℝ) (x : α → ℝ)
    (h : ∀ c d, ∑ i ∈ I, v c i * v d i = if c = d then 1 else 0) (m : κ → ℝ)
    (hm : ∀ c, ∑ i ∈ I, x i * v c i = m c) : ∑ c, m c * m c ≤ ∑ i ∈ I, x i ^ 2 := by
  have e (y : α → ℝ) : ∑ i ∈ I, y i * ∑ c, m c * v c i = ∑ c, m c * ∑ i ∈ I, y i * v c i := by
    simp only [mul_sum, mul_left_comm (y _)]; /-> ⊢ ∑ x ∈ I, ∑ x_1, m x_1 * (y x * v x_1 x) = ∑ x, ∑ i ∈ I, m x * (y i * v x i) -/ exact sum_comm
  have a := sum_le_sum fun i (_ : i ∈ I) => two_mul_le_add_sq (x i) (∑ c, m c * v c i)
  --> a : ∑ i ∈ I, 2 * x i * ∑ c, m c * v c i ≤ ∑ i ∈ I, (x i ^ 2 + (∑ c, m c * v c i) ^ 2)
  simp only [sum_add_distrib, mul_assoc, ← mul_sum, sq (Finset.sum _ _), e, hm,
    mul_comm (Finset.sum _ _) (v _ _), h, mul_ite, mul_one, mul_zero, sum_ite_eq, mem_univ,
    if_true] at a
  --> a : 2 * ∑ x, m x * m x ≤ ∑ x_1 ∈ I, x x_1 ^ 2 + ∑ x, m x * m x
  linarith

/-- The half-chain states of trial state `t`. -/
abbrev Ix (t : ℕ) := Σ N : Fin (sectors t), Fin (dim t N)
def numOf (t : ℕ) (i : Ix t) : ℕ := i.1

lemma sum_ix (t : ℕ) (f : ℕ → ℕ → ℝ) :
    ∑ i : Ix t, f i.1 i.2 = ∑ N ∈ range (sectors t), ∑ a ∈ range (dim t N), f N a := by
  simp only [Fintype.sum_sigma, sum_range]

def Zr (t N j c : ℕ) : ℝ := if c < j + 1 then inverse (first t N + c) (j - c) else 0
def Zn (t N j c : ℕ) : ℝ := Zr t N j c / √(ldl (first t N + j) j 0)
def At (t : ℕ) : Tensor (Ix t) := fun c n b =>
  if c.1.1 = n + b.1 then ∑ d ∈ range (dim t c.1), Zn t c.1 c.2 d * val (vecA t c.1 d) b.1 b.2 else 0
def Xt (t y : ℕ) : Tensor (Ix t) := fun a n b => entry t y a.1 a.2 n b.1 b.2
def Mt (t : ℕ) (a c : Ix t) : ℝ := if c.2 < kept t a.1 a.2 c.1 then bond t a.1 a.2 c.1 c.2 else 0

section
variable (F : Facts) {t : ℕ} (ht : t < trials)
include F ht

lemma dot_A (v) {N c} (hN : N < sectors t) (hc : c < dim t N) : dot v (vecA t N c) 0 (N + 1) =
    ∑ k ∈ range (N + 1), ∑ b ∈ range (dim t k), val v k b * val (vecA t N c) k b := by
  simpa using dot_eq v (vecA t N c) 0 (N + 1) (dim t) fun k m =>
    excess_zero (((F.2.1.2 t ht).2 N hN c hc).2.2.2.2 _ (by omega))

lemma Zn_orth {N} (hN : N < sectors t) (i j) (hi : i < dim t N) (hj : j < dim t N) :
    ∑ c ∈ range (dim t N), Zn t N i c * ∑ d ∈ range (dim t N), Zn t N j d *
      dot (vecA t N c) (vecA t N d) 0 (N + 1) = if i = j then 1 else 0 := by
  have st := (F.2.1.2 t ht).2 N hN
  --> st : ∀ c < dim t N, stateT (first t N + c) = t ∧ stateN (first t N + c) = N ∧ stateC (first t N + c) = c ∧ 0 < ldl (first t N + c) c 0 ∧ ∀ k < N + 1, excess (vecA t N c) k (dim t k) = 0
  have wide := (F.2.1.2 t ht).1.2 N hN
  --> wide : dim t N ≤ 8 * panel
  have mu (c) (hc : c < dim t N) (k) (l : k ≤ c) :
      ldl (first t N + c) k 1 = ldl (first t N + c) k 0 / ldl (first t N + k) k 0 := by
    rw [ldl_eq _ _ _ (by omega), (st c hc).2.2.1, if_neg (by omega), if_neg (by omega), Nat.add_sub_cancel]
  refine gram_schmidt _ _ (fun c j => ldl (first t N + c) j 0) (Zr t N) (fun i hi j hj => ?_)
    (fun c hc j l => ?_) (fun j hj c => ?_) (fun j c l => ?_) (fun c hc => (st c hc).2.2.2.1) i j hi hj
  --> hi✝ : i✝ < dim t N;  hj✝ : j✝ < dim t N
  --> ⊢ dot (vecA t N i) (vecA t N j) 0 (N + 1) = dot (vecA t N j) (vecA t N i) 0 (N + 1)
  · simp only [dot_A F ht _ hN hi, dot_A F ht _ hN hj, mul_comm]
  --> hj : j✝ < dim t N;  c : ℕ;  hc : c < dim t N;  l : j ≤ c
  --> ⊢ ldl (first t N + c) j 0 = dot (vecA t N c) (vecA t N j) 0 (N + 1) - ∑ k ∈ range j, ldl (first t N + c) k 0 * (ldl (first t N + j) k 0 / ldl (first t N + k) k 0)
  · obtain ⟨a, b, d, -⟩ := st c hc
    --> a : stateT (first t N + c) = t;  b : stateN (first t N + c) = N;  d : stateC (first t N + c) = c
    rw [ldl_eq _ _ _ (by omega), gram, a, b, d, if_neg (by omega), if_pos rfl, if_pos l,
      Nat.add_sub_cancel]
    --> ⊢ … - ∑ k ∈ range j, ldl (first t N + c) k 0 * ldl (first t N + j) k 1 = dot (vecA t N c) (vecA t N j) 0 (N + 1) - …
    congr 1
    --> ⊢ ∑ k ∈ range j, ldl (first t N + c) k 0 * ldl (first t N + j) k 1 = ∑ k ∈ range j, ldl (first t N + c) k 0 * (ldl (first t N + j) k 0 / ldl (first t N + k) k 0)
    exact sum_congr rfl fun k m => by rw [mu j (by omega) k (mem_range.1 m).le]
  --> hj✝ : j✝ < dim t N;  c : ℕ
  --> ⊢ Zr t N j c = (if c = j then 1 else 0) - ∑ k ∈ range j, ldl (first t N + j) k 0 / ldl (first t N + k) k 0 * Zr t N k c
  · by_cases l : c < j
    --> l : c < j
    · obtain ⟨a, b, d, -⟩ := st c (by omega)
      --> a : stateT (first t N + c) = t;  b : stateN (first t N + c) = N;  d : stateC (first t N + c) = c
      obtain ⟨n, rfl⟩ := Nat.exists_eq_add_of_le l.le
      --> n : ℕ;  hj : c + n < dim t N;  l : c < c + n
      --> ⊢ Zr t N (c + n) c = (if c = c + n then 1 else 0) - ∑ k ∈ range (c + n), ldl (first t N + (c + n)) k 0 / ldl (first t N + k) k 0 * Zr t N k c
      rw [Zr, if_pos (by omega), inverse_eq _ _ (by omega), a, b, d, Nat.add_sub_cancel_left, if_neg (by omega),
        if_neg (by omega), if_neg (by omega),
        sum_range_add, sum_eq_zero (s := range c) fun k m => by
          --> k : ℕ;  m : k ∈ range c  ⊢ ldl (first t N + (c + n)) k 0 / ldl (first t N + k) k 0 * Zr t N k c = 0
          rw [Zr, if_neg (by have := mem_range.1 m; omega), mul_zero], zero_add, zero_sub]
      --> ⊢ -∑ k ∈ range n, ldl (first t N + c + n) (c + k) 1 * inverse (first t N + c) k = -∑ x ∈ range n, ldl (first t N + (c + n)) (c + x) 0 / ldl (first t N + (c + x)) (c + x) 0 * Zr t N (c + x) c
      congr 1
      --> ⊢ ∑ k ∈ range n, ldl (first t N + c + n) (c + k) 1 * inverse (first t N + c) k = ∑ x ∈ range n, ldl (first t N + (c + n)) (c + x) 0 / ldl (first t N + (c + x)) (c + x) 0 * Zr t N (c + x) c
      exact sum_congr rfl fun k m => by
        --> k : ℕ;  m : k ∈ range n
        --> ⊢ … = ldl (first t N + (c + n)) (c + k) 0 / ldl (first t N + (c + k)) (c + k) 0 * Zr t N (c + k) c
        rw [Zr, if_pos (by omega), Nat.add_sub_cancel_left, add_assoc,
          mu _ hj _ (by have := mem_range.1 m; /-> this : k < n  ⊢ c + k ≤ c + n -/ omega)]
    --> l : ¬c < j
    · rw [sum_eq_zero fun k m => by rw [Zr, if_neg (by have := mem_range.1 m; omega), mul_zero], Zr]
      --> ⊢ (if c < j + 1 then inverse (first t N + c) (j - c) else 0) = (if c = j then 1 else 0) - 0
      by_cases e : c = j
      --> e : c = j
      · simp [e, inverse_zero]
      --> e : ¬c = j
      · rw [if_neg e, if_neg (by omega), sub_zero]
  --> hj : j✝ < dim t N;  c : ℕ;  l : j ≤ c  ⊢ Zr t N j c = if c = j then 1 else 0
  · rw [Zr]
    --> ⊢ (if c < j + 1 then inverse (first t N + c) (j - c) else 0) = if c = j then 1 else 0
    by_cases e : c = j
    --> e : c = j
    · simp [e, inverse_zero]
    --> e : ¬c = j
    · rw [if_neg e, if_neg (by omega)]

lemma against_A (v) (X : ℕ → ℕ → ℕ → ℝ) (c : Ix t)
    (h : ∀ n k b, c.1.1 = n + k → X n k b = val v k b) :
    ∑ n ∈ range (sectors t + 1), ∑ b : Ix t, X n b.1 b.2 * At t c n b =
      ∑ d ∈ range (dim t c.1), Zn t c.1 c.2 d * dot v (vecA t c.1 d) 0 (c.1 + 1) := by
  obtain ⟨⟨N, hN⟩, c⟩ := c
  --> N : ℕ;  hN : N < sectors t;  c : Fin (dim t ↑⟨N, hN⟩)
  --> h : ∀ (n k b : ℕ), ↑⟨⟨N, hN⟩, c⟩.fst = n + k → X n k b = Numerics.val v k b
  --> ⊢ ∑ n ∈ range (sectors t + 1), ∑ b, X n ↑b.fst ↑b.snd * At t ⟨⟨N, hN⟩, c⟩ n b = ∑ d ∈ range (dim t ↑⟨⟨N, hN⟩, c⟩.fst), Zn t (↑⟨⟨N, hN⟩, c⟩.fst) (↑⟨⟨N, hN⟩, c⟩.snd) d * dot v (vecA t (↑⟨⟨N, hN⟩, c⟩.fst) d) 0 (↑⟨⟨N, hN⟩, c⟩.fst + 1)
  let f (k b : ℕ) := if k < N + 1 then
    ∑ d ∈ range (dim t N), Zn t N c d * (val v k b * val (vecA t N d) k b) else 0
  trans ∑ b : Ix t, f b.1 b.2
  --> ⊢ ∑ n ∈ range (sectors t + 1), ∑ b, X n ↑b.fst ↑b.snd * At t ⟨⟨N, hN⟩, c⟩ n b = ∑ b, f ↑b.fst ↑b.snd
  · refine sum_comm.trans (sum_congr rfl fun b _ => ?_)
    --> b : Ix t;  x✝ : b ∈ univ
    --> ⊢ ∑ x ∈ range (sectors t + 1), X x ↑b.fst ↑b.snd * At t ⟨⟨N, hN⟩, c⟩ x b = f ↑b.fst ↑b.snd
    simp only [At, f]
    --> ⊢ (∑ x ∈ range (sectors t + 1), X x ↑b.fst ↑b.snd * if N = x + ↑b.fst then ∑ x ∈ range (dim t N), Zn t N (↑c) x * Numerics.val (vecA t N x) ↑b.fst ↑b.snd else 0) = if ↑b.fst < N + 1 then ∑ x ∈ range (dim t N), Zn t N (↑c) x * (Numerics.val v ↑b.fst ↑b.snd * Numerics.val (vecA t N x) ↑b.fst ↑b.snd) else 0
    rw [sum_eq_single_of_mem (N - b.1) (mem_range.2 (by omega)) fun n _ e => by
      --> n : ℕ;  x✝ : n ∈ range (sectors t + 1);  e : n ≠ N - ↑b.fst
      --> ⊢ (X n ↑b.fst ↑b.snd * if N = n + ↑b.fst then … else 0) = 0
      rw [if_neg (by omega), mul_zero]]
    --> ⊢ (X (N - ↑b.fst) ↑b.fst ↑b.snd * if N = N - ↑b.fst + ↑b.fst then … else 0) = …
    by_cases l : b.1.1 < N + 1
    --> l : ↑b.fst < N + 1
    · rw [if_pos l, if_pos (by omega), h _ _ _ (by simp only; /-> ⊢ N = N - ↑b.fst + ↑b.fst -/ omega)]
      --> ⊢ Numerics.val v ↑b.fst ↑b.snd * … = …
      simp only [mul_sum, mul_left_comm]
    --> l : ¬↑b.fst < N + 1
    · rw [if_neg l, if_neg (by omega), mul_zero]
  --> ⊢ ∑ b, f ↑b.fst ↑b.snd = …
  rw [sum_ix]
  --> ⊢ ∑ N ∈ range (sectors t), ∑ a ∈ range (dim t N), f N a = …
  simp only [f, sum_ite_irrel, sum_const_zero]
  --> ⊢ (∑ x ∈ range (sectors t), if x < N + 1 then ∑ x_1 ∈ range (dim t x), ∑ x_2 ∈ range (dim t N), Zn t N (↑c) x_2 * (Numerics.val v x x_1 * Numerics.val (vecA t N x_2) x x_1) else 0) = ∑ x ∈ range (dim t N), Zn t N (↑c) x * dot v (vecA t N x) 0 (N + 1)
  rw [cut_ite _ hN]
  --> ⊢ ∑ b ∈ range N.succ, ∑ x ∈ range (dim t b), ∑ x_1 ∈ range (dim t N), Zn t N (↑c) x_1 * (Numerics.val v b x * Numerics.val (vecA t N x_1) b x) = …
  conv_rhs => rw [sum_congr rfl fun d m => by rw [dot_A F ht v hN (mem_range.1 m)]]
  --> ⊢ … = ∑ d ∈ range (dim t N), Zn t N (↑c) d * ∑ k ∈ range (N + 1), ∑ b ∈ range (dim t k), Numerics.val v k b * Numerics.val (vecA t N d) k b
  simp only [mul_sum]
  --> ⊢ … = ∑ x ∈ range (dim t N), ∑ x_1 ∈ range (N + 1), ∑ i ∈ range (dim t x_1), Zn t N (↑c) x * (Numerics.val v x_1 i * Numerics.val (vecA t N x) x_1 i)
  rw [sum_comm (s := range (dim t N))]
  --> ⊢ … = ∑ y ∈ range (N + 1), ∑ x ∈ range (dim t N), ∑ i ∈ range (dim t y), Zn t N (↑c) x * (Numerics.val v y i * Numerics.val (vecA t N x) y i)
  exact sum_congr rfl fun k _ => sum_comm

lemma iso : Iso (sectors t) (numOf t) (At t) where
  one := by
    --> ⊢ ∀ (i j : Ix t), numOf t i = 0 → numOf t j = 0 → i = j
    rintro ⟨⟨N, hN⟩, i, hi⟩ ⟨⟨N', hN'⟩, j, hj⟩ (rfl : N = 0) (rfl : N' = 0)
    --> i j : ℕ;  hN : 0 < sectors t;  hi : i < dim t ↑⟨0, hN⟩;  hN' : 0 < sectors t
    --> hj : j < dim t ↑⟨0, hN'⟩  ⊢ ⟨⟨0, hN⟩, ⟨i, hi⟩⟩ = ⟨⟨0, hN'⟩, ⟨j, hj⟩⟩
    have := (F.2.1.2 t ht).1.1
    --> this : dim t 0 ≤ 1
    simp only at hi hj
    --> hi : i < dim t 0;  hj : j < dim t 0
    obtain rfl : i = j := by omega
    --> ⊢ ⟨⟨0, hN⟩, ⟨i, hi⟩⟩ = ⟨⟨0, hN'⟩, ⟨i, hj⟩⟩
    rfl
  count c n b h := if_neg h
  orth := by
    --> ⊢ ∀ (c c' : Ix t), ∑ n ∈ range (sectors t + 1), ∑ b, At t c n b * At t c' n b = if c = c' then 1 else 0
    rintro ⟨N, i⟩ ⟨N', j⟩
    --> N : Fin (sectors t);  i : Fin (dim t ↑N);  N' : Fin (sectors t);  j : Fin (dim t ↑N')
    --> ⊢ ∑ n ∈ range (sectors t + 1), ∑ b, At t ⟨N, i⟩ n b * At t ⟨N', j⟩ n b = if ⟨N, i⟩ = ⟨N', j⟩ then 1 else 0
    by_cases e : N = N'
    --> e : N = N'
    · subst e
      --> j : Fin (dim t ↑N)
      --> ⊢ ∑ n ∈ range (sectors t + 1), ∑ b, At t ⟨N, i⟩ n b * At t ⟨N, j⟩ n b = if ⟨N, i⟩ = ⟨N, j⟩ then 1 else 0
      have := Zn_orth F ht N.2 i j i.2 j.2
      --> this : ∑ c ∈ range (dim t ↑N), Zn t (↑N) (↑i) c * ∑ d ∈ range (dim t ↑N), Zn t (↑N) (↑j) d * dot (vecA t (↑N) c) (vecA t (↑N) d) 0 (↑N + 1) = if ↑i = ↑j then 1 else 0
      simp only [← against_A F ht _ (fun _ k b => val _ k b) ⟨N, j⟩ fun _ _ _ _ => rfl] at this
      --> this : ∑ x ∈ range (dim t ↑N), Zn t (↑N) (↑i) x * ∑ n ∈ range (sectors t + 1), ∑ b, Numerics.val (vecA t (↑N) x) ↑b.fst ↑b.snd * At t ⟨N, j⟩ n b = if ↑i = ↑j then 1 else 0
      refine Eq.trans ?_ (this.trans (by simp [Fin.ext_iff]))
      --> ⊢ … = ∑ x ∈ range (dim t ↑N), Zn t (↑N) (↑i) x * ∑ n ∈ range (sectors t + 1), ∑ b, Numerics.val (vecA t (↑N) x) ↑b.fst ↑b.snd * At t ⟨N, j⟩ n b
      simp only [mul_sum]
      --> ⊢ … = ∑ x ∈ range (dim t ↑N), ∑ x_1 ∈ range (sectors t + 1), ∑ i_1, Zn t (↑N) (↑i) x * (Numerics.val (vecA t (↑N) x) ↑i_1.fst ↑i_1.snd * At t ⟨N, j⟩ x_1 i_1)
      rw [sum_comm (s := range (dim t N))]
      --> ⊢ … = ∑ y ∈ range (sectors t + 1), ∑ x ∈ range (dim t ↑N), ∑ i_1, Zn t (↑N) (↑i) x * (… * At t ⟨N, j⟩ y i_1)
      refine sum_congr rfl fun n _ => ?_
      --> n : ℕ;  x✝ : n ∈ range (sectors t + 1)
      --> ⊢ … = ∑ x ∈ range (dim t ↑N), ∑ i_1, Zn t (↑N) (↑i) x * (… * At t ⟨N, j⟩ n i_1)
      rw [sum_comm]
      --> ⊢ … = ∑ y, ∑ x ∈ range (dim t ↑N), Zn t (↑N) (↑i) x * (Numerics.val (vecA t (↑N) x) ↑y.fst ↑y.snd * At t ⟨N, j⟩ n y)
      refine sum_congr rfl fun b _ => ?_
      --> b : Ix t;  x✝ : b ∈ univ
      --> ⊢ At t ⟨N, i⟩ n b * At t ⟨N, j⟩ n b = ∑ x ∈ range (dim t ↑N), Zn t (↑N) (↑i) x * (Numerics.val (vecA t (↑N) x) ↑b.fst ↑b.snd * At t ⟨N, j⟩ n b)
      simp only [At]; /-> ⊢ ((if ↑N = n + ↑b.fst then ∑ x ∈ range (dim t ↑N), Zn t (↑N) (↑i) x * … else 0) * if ↑N = n + ↑b.fst then ∑ x ∈ range (dim t ↑N), Zn t (↑N) (↑j) x * Numerics.val (vecA t (↑N) x) ↑b.fst ↑b.snd else 0) = ∑ x ∈ range (dim t ↑N), Zn t (↑N) (↑i) x * (Numerics.val (vecA t (↑N) x) ↑b.fst ↑b.snd * if ↑N = n + ↑b.fst then ∑ x ∈ range (dim t ↑N), Zn t (↑N) (↑j) x * Numerics.val (vecA t (↑N) x) ↑b.fst ↑b.snd else 0) -/ split_ifs <;> simp [sum_mul, mul_assoc]
    --> e : ¬N = N'
    · rw [if_neg (by simp [e])]
      --> ⊢ ∑ n ∈ range (sectors t + 1), ∑ b, At t ⟨N, i⟩ n b * At t ⟨N', j⟩ n b = 0
      refine sum_eq_zero fun n _ => sum_eq_zero fun b _ => ?_
      --> n : ℕ;  x✝¹ : n ∈ range (sectors t + 1);  b : Ix t;  x✝ : b ∈ univ
      simp only [At, ite_zero_mul_ite_zero]; /-> ⊢ (if ↑N = n + ↑b.fst ∧ ↑N' = n + ↑b.fst then (∑ x ∈ range (dim t ↑N), Zn t (↑N) (↑i) x * Numerics.val (vecA t (↑N) x) ↑b.fst ↑b.snd) * ∑ x ∈ range (dim t ↑N'), Zn t (↑N') (↑j) x * Numerics.val (vecA t (↑N') x) ↑b.fst ↑b.snd else 0) = 0 -/ exact if_neg (by omega)

lemma proj_X (y) (a c : Ix t) : proj (sectors t) (At t) (Xt t y) a c =
    ∑ j ∈ range (c.2 + 1), mixing (Numerics.grade t y a.1 a.2 c.1) (first t c.1 + c.2) j *
      overlap t y a.1 a.2 c.1 (c.2 - j) := by
  refine (against_A F ht (vecX t y a.1 a.2 c.1) (entry t y a.1 a.2) c
    fun n k b e => by rw [e, entry]).trans ?_
  --> ⊢ ∑ d ∈ range (dim t ↑c.fst), Zn t (↑c.fst) (↑c.snd) d * dot (vecX t y ↑a.fst ↑a.snd ↑c.fst) (vecA t (↑c.fst) d) 0 (↑c.fst + 1) = …
  rw [cut (m := c.2 + 1) c.2.2 fun d l _ => by rw [Zn, Zr, if_neg (by omega)]; /-> d : ℕ;  l : ↑c.snd + 1 ≤ d;  x✝ : d < dim t ↑c.fst  ⊢ 0 / √(ldl (first t ↑c.fst + ↑c.snd) (↑c.snd) 0) * … = 0 -/ simp,
    ← sum_range_reflect]
  --> ⊢ ∑ j ∈ range (↑c.snd + 1), Zn t (↑c.fst) (↑c.snd) (↑c.snd + 1 - 1 - j) * dot (vecX t y ↑a.fst ↑a.snd ↑c.fst) (vecA t (↑c.fst) (↑c.snd + 1 - 1 - j)) 0 (↑c.fst + 1) = …
  refine sum_congr rfl fun j m => ?_
  --> j : ℕ;  m : j ∈ range (↑c.snd + 1)
  --> ⊢ Zn t (↑c.fst) (↑c.snd) (↑c.snd + 1 - 1 - j) * dot (vecX t y ↑a.fst ↑a.snd ↑c.fst) (vecA t (↑c.fst) (↑c.snd + 1 - 1 - j)) 0 (↑c.fst + 1) = mixing (Numerics.grade t y ↑a.fst ↑a.snd ↑c.fst) (first t ↑c.fst + ↑c.snd) j * overlap t y (↑a.fst) (↑a.snd) (↑c.fst) (↑c.snd - j)
  rw [mem_range] at m
  --> m : j < ↑c.snd + 1
  rw [mixing, ((F.2.1.2 t ht).2 _ c.1.2 _ c.2.2).2.2.1, if_pos (by omega), add_sub_cancel_right,
    Nat.add_sub_cancel, Zn, Zr, if_pos (by omega), overlap]
  --> ⊢ inverse (first t ↑c.fst + (↑c.snd - j)) (↑c.snd - (↑c.snd - j)) / √(ldl (first t ↑c.fst + ↑c.snd) (↑c.snd) 0) * dot (vecX t y ↑a.fst ↑a.snd ↑c.fst) (vecA t (↑c.fst) (↑c.snd - j)) 0 (↑c.fst + 1) = inverse (first t ↑c.fst + ↑c.snd - j) j / √(ldl (first t ↑c.fst + ↑c.snd) (↑c.snd) 0) * dot (vecX t y ↑a.fst ↑a.snd ↑c.fst) (vecA t (↑c.fst) (↑c.snd - j)) 0 (↑c.fst + 1)
  congr 3 <;> omega

lemma proj_C (a c : Ix t) (h : c.2 < kept t a.1 a.2 c.1) :
    proj (sectors t) (At t) (Xt t 0) a c = Mt t a c := by
  have k := (F.2.2.1 t ht _ a.1.2 _ c.1.2 _ a.2.2).2
  --> k : ∀ c_1 < kept t ↑a.fst ↑a.snd ↑c.fst, ↑a.snd < kept t (↑c.fst) c_1 ↑a.fst ∧ cellState (cell t ↑a.fst ↑a.snd ↑c.fst + c_1) = first t ↑a.fst + ↑a.snd ∧ cellN (cell t ↑a.fst ↑a.snd ↑c.fst + c_1) = ↑c.fst ∧ cellC (cell t ↑a.fst ↑a.snd ↑c.fst + c_1) = c_1
  obtain ⟨s1, s2, s3, -⟩ := (F.2.1.2 t ht).2 _ a.1.2 _ a.2.2
  --> s1 : stateT (first t ↑a.fst + ↑a.snd) = t;  s2 : stateN (first t ↑a.fst + ↑a.snd) = ↑a.fst
  --> s3 : stateC (first t ↑a.fst + ↑a.snd) = ↑a.snd
  obtain ⟨-, k1, k2, k3⟩ := k _ h
  --> k1 : cellState (cell t ↑a.fst ↑a.snd ↑c.fst + ↑c.snd) = first t ↑a.fst + ↑a.snd
  --> k2 : cellN (cell t ↑a.fst ↑a.snd ↑c.fst + ↑c.snd) = ↑c.fst
  --> k3 : cellC (cell t ↑a.fst ↑a.snd ↑c.fst + ↑c.snd) = ↑c.snd
  rw [proj_X F ht, Mt, if_pos h, bond, bondCell]
  simp only [k1, k2, k3, s1]
  --> ⊢ ∑ j ∈ range (↑c.snd + 1), mixing (Numerics.grade t 0 ↑a.fst ↑a.snd ↑c.fst) (first t ↑c.fst + ↑c.snd) j * overlap t 0 (↑a.fst) (↑a.snd) (↑c.fst) (↑c.snd - j) = ∑ x ∈ range (↑c.snd + 1), mixing (Numerics.grade t 0 (stateN (first t ↑a.fst + ↑a.snd)) (stateC (first t ↑a.fst + ↑a.snd)) ↑c.fst) (first t ↑c.fst + ↑c.snd) x * rawCell (cell t ↑a.fst ↑a.snd ↑c.fst + ↑c.snd - x)
  refine sum_congr rfl fun j m => ?_
  --> j : ℕ;  m : j ∈ range (↑c.snd + 1)  ⊢ … = mixing … (first t ↑c.fst + ↑c.snd) j * rawCell (… - j)
  obtain ⟨-, k1, k2, k3⟩ := k (c.2 - j) (by omega)
  --> k1 : cellState (cell t ↑a.fst ↑a.snd ↑c.fst + (↑c.snd - j)) = first t ↑a.fst + ↑a.snd
  --> k2 : cellN (cell t ↑a.fst ↑a.snd ↑c.fst + (↑c.snd - j)) = ↑c.fst
  --> k3 : cellC (cell t ↑a.fst ↑a.snd ↑c.fst + (↑c.snd - j)) = ↑c.snd - j
  rw [Nat.add_sub_assoc (by have := mem_range.1 m; omega), rawCell, k1, k2, k3, s1, s2, s3]

lemma rest_row (a : Ix t) (N : Fin (sectors t)) :
    ∑ c, proj (sectors t) (At t) (Xt t 0) a ⟨N, c⟩ * proj (sectors t) (At t) (Xt t 0) a ⟨N, c⟩ =
      ∑ c, Mt t a ⟨N, c⟩ * Mt t a ⟨N, c⟩ + restRow t a.1 a.2 N := by
  obtain ⟨l, k⟩ := F.2.2.1 t ht _ a.1.2 _ N.2 _ a.2.2
  --> l : kept t ↑a.fst ↑a.snd ↑N ≤ dim t ↑N
  --> k : ∀ c < kept t ↑a.fst ↑a.snd ↑N, ↑a.snd < kept t (↑N) c ↑a.fst ∧ cellState (cell t ↑a.fst ↑a.snd ↑N + c) = first t ↑a.fst + ↑a.snd ∧ cellN (cell t ↑a.fst ↑a.snd ↑N + c) = ↑N ∧ cellC (cell t ↑a.fst ↑a.snd ↑N + c) = c
  obtain ⟨s1, s2, s3, -⟩ := (F.2.1.2 t ht).2 _ a.1.2 _ a.2.2
  --> s1 : stateT (first t ↑a.fst + ↑a.snd) = t;  s2 : stateN (first t ↑a.fst + ↑a.snd) = ↑a.fst
  --> s3 : stateC (first t ↑a.fst + ↑a.snd) = ↑a.snd
  have raw (c) : (if c < kept t a.1 a.2 N then rawCell (cell t a.1 a.2 N + c) else
      overlap t 0 a.1 a.2 N c) = overlap t 0 a.1 a.2 N c := ite_eq_right_iff.2 fun h => by
    --> c : ℕ;  h : c < kept t ↑a.fst ↑a.snd ↑N
    --> ⊢ rawCell (cell t ↑a.fst ↑a.snd ↑N + c) = overlap t 0 (↑a.fst) (↑a.snd) (↑N) c
    obtain ⟨-, k1, k2, k3⟩ := k c h
    --> k1 : cellState (cell t ↑a.fst ↑a.snd ↑N + c) = first t ↑a.fst + ↑a.snd
    --> k2 : cellN (cell t ↑a.fst ↑a.snd ↑N + c) = ↑N;  k3 : cellC (cell t ↑a.fst ↑a.snd ↑N + c) = c
    rw [rawCell, k1, k2, k3, s1, s2, s3]
  obtain ⟨f, hf⟩ : ∃ f : ℕ → ℝ, ∀ c, ∑ j ∈ range (c + 1), mixing (Numerics.grade t 0 a.1 a.2 N)
    (first t N + c) j * overlap t 0 a.1 a.2 N (c - j) = f c := ⟨_, fun _ => rfl⟩
  have e1 (c : Fin (dim t N)) : proj (sectors t) (At t) (Xt t 0) a ⟨N, c⟩ = f c :=
    (proj_X F ht ..).trans (hf _)
  have e2 (c : Fin (dim t N)) : Mt t a ⟨N, c⟩ ^ 2 = if c < kept t a.1 a.2 N then f c ^ 2 else 0 := by
    split_ifs with h
    --> h : ↑c < kept t ↑a.fst ↑a.snd ↑N  ⊢ Mt t a ⟨N, c⟩ ^ 2 = f ↑c ^ 2
    · rw [← proj_C F ht a ⟨N, c⟩ h, e1]
    --> h : ¬↑c < kept t ↑a.fst ↑a.snd ↑N  ⊢ Mt t a ⟨N, c⟩ ^ 2 = 0
    · simp [Mt, h]
  simp only [restRow, raw, hf, ← sq, e1, e2]
  --> ⊢ ∑ x, f ↑x ^ 2 = (∑ x, if ↑x < kept t ↑a.fst ↑a.snd ↑N then f ↑x ^ 2 else 0) + ∑ x ∈ range (dim t ↑N - kept t ↑a.fst ↑a.snd ↑N), f (kept t ↑a.fst ↑a.snd ↑N + x) ^ 2
  rw [← sum_range fun c => f c ^ 2, ← sum_range fun c => if c < kept t a.1 a.2 N then f c ^ 2 else 0,
    cut_ite _ l, ← sum_range_add fun c => f c ^ 2, Nat.add_sub_cancel' l]

lemma kept_symm (a c : Ix t) : a.2 < kept t c.1 c.2 a.1 ↔ c.2 < kept t a.1 a.2 c.1 :=
  ⟨fun h => ((F.2.2.1 t ht _ c.1.2 _ a.1.2 _ c.2.2).2 _ h).1,
    fun h => ((F.2.2.1 t ht _ a.1.2 _ c.1.2 _ a.2.2).2 _ h).1⟩

lemma mip_kept (w) (M N : Ix t → Ix t → ℝ) (f : ℕ → ℕ → ℕ → ℕ → ℝ)
    (h : ∀ a c, M a c * N a c = if c.2 < kept t a.1 a.2 c.1 then f a.1 a.2 c.1 c.2 else 0) :
    mip (numOf t) w M N = ∑ Na ∈ range (sectors t), ∑ N ∈ range (sectors t), w (Na + N) *
      ∑ a ∈ range (dim t Na), ∑ c ∈ range (kept t Na a N), f Na a N c := by
  simp only [mip, mul_assoc, h, numOf, Fintype.sum_sigma, sum_range (n := sectors t),
    sum_range (n := dim t _)]
  --> ⊢ (∑ x, ∑ x_1, ∑ x_2, ∑ x_3, w (↑x + ↑x_2) * if ↑x_3 < kept t ↑x ↑x_1 ↑x_2 then f ↑x ↑x_1 ↑x_2 ↑x_3 else 0) = ∑ i, ∑ i_1, w (↑i + ↑i_1) * ∑ i_2, ∑ c ∈ range (kept t ↑i ↑i_2 ↑i_1), f (↑i) (↑i_2) (↑i_1) c
  refine sum_congr rfl fun Na _ => sum_comm.trans (sum_congr rfl fun N _ => ?_)
  --> h : ∀ (a c : Ix t), M a c * N✝ a c = …;  Na : Fin (sectors t);  x✝¹ : Na ∈ univ;  N : Fin (sectors t)
  --> x✝ : N ∈ univ
  --> ⊢ (∑ x, ∑ x_1, w (↑Na + ↑N) * if ↑x_1 < kept t ↑Na ↑x ↑N then f ↑Na ↑x ↑N ↑x_1 else 0) = w (↑Na + ↑N) * ∑ i, ∑ c ∈ range (kept t ↑Na ↑i ↑N), f (↑Na) (↑i) (↑N) c
  rw [mul_sum]
  --> ⊢ … = ∑ i, w (↑Na + ↑N) * …
  refine sum_congr rfl fun a _ => ?_
  --> a : Fin (dim t ↑Na);  x✝ : a ∈ univ
  --> ⊢ (∑ x, w (↑Na + ↑N) * if ↑x < kept t ↑Na ↑a ↑N then f ↑Na ↑a ↑N ↑x else 0) = w (↑Na + ↑N) * ∑ c ∈ range (kept t ↑Na ↑a ↑N), f (↑Na) (↑a) (↑N) c
  rw [← cut_ite _ (F.2.2.1 t ht _ Na.2 _ N.2 _ a.2).1, sum_range, mul_sum]

lemma entry_zero {y Na a n Nb} (hy : y < 2) (h1 : Na < sectors t) (h2 : Nb < sectors t)
    (h3 : n < sectors t + 2) (h4 : a < dim t Na) {b} (h : width t Na a n Nb ≤ b) :
    entry t y Na a n Nb b = 0 := by
  rcases (F.2.2.2.1 t ht _ h1 _ h2 _ h3 _ h4).2.2.1 y hy with e | e
  --> e : limbs (vecX t y Na a (n + Nb)) = 0
  · rw [entry, Numerics.val, e, sum_range_zero]
  --> e : excess (vecX t y Na a (n + Nb)) Nb (width t Na a n Nb) = 0
  · exact excess_zero e b h

lemma lineDot_eq {y Na a m Nb} (n) (hy : y < 2) (h1 : Na < sectors t) (h2 : Nb < sectors t)
    (h3 : m < sectors t + 2) (h4 : a < dim t Na) : lineDot t y Na a n m Nb =
      ∑ b : Fin (dim t Nb), entry t y Na a n Nb b * entry t y Na a m Nb b := by
  rw [lineDot, dot_eq _ _ _ _ (dim t), sum_range_one, sum_range]
  --> ⊢ ∑ i, Numerics.val (vecX t y Na a (n + Nb)) (Nb + 0) ↑i * Numerics.val (vecX t y Na a (m + Nb)) (Nb + 0) ↑i = …
  · rfl
  --> ⊢ ∀ k < 1, ∀ (b : ℕ), dim t (Nb + k) ≤ b → Numerics.val (vecX t y Na a (m + Nb)) (Nb + k) b = 0
  · intro k hk b hb
    --> k : ℕ;  hk : k < 1;  b : ℕ;  hb : dim t (Nb + k) ≤ b
    obtain rfl : k = 0 := by omega
    --> ⊢ Numerics.val (vecX t y Na a (m + Nb)) (Nb + 0) b = 0
    exact entry_zero F ht hy h1 h2 h3 h4 ((F.2.2.2.1 t ht _ h1 _ h2 _ h3 _ h4).1.trans hb)

lemma rest_bound (a : Ix t) (N : Fin (sectors t)) :
    ∑ c, proj (sectors t) (At t) (Xt t 0) a ⟨N, c⟩ * proj (sectors t) (At t) (Xt t 0) a ⟨N, c⟩ ≤
      ∑ c, Mt t a ⟨N, c⟩ * Mt t a ⟨N, c⟩ + restBound t a.1 a.2 N := by
  rw [restBound]; split_ifs
  --> h✝ : dim t ↑N < 2 * kept t ↑a.fst ↑a.snd ↑N
  --> ⊢ … ≤ ∑ c, Mt t a ⟨N, c⟩ * Mt t a ⟨N, c⟩ + restRow t ↑a.fst ↑a.snd ↑N
  · exact (rest_row F ht a N).le
  --> h✝ : ¬dim t ↑N < 2 * kept t ↑a.fst ↑a.snd ↑N
  --> ⊢ … ≤ ∑ c, Mt t a ⟨N, c⟩ * Mt t a ⟨N, c⟩ + (∑ k ∈ range (↑N + 1), lineDot t 0 (↑a.fst) (↑a.snd) (↑N - k) (↑N - k) k - ∑ c ∈ range (kept t ↑a.fst ↑a.snd ↑N), bond t (↑a.fst) (↑a.snd) (↑N) c ^ 2)
  have e : ∑ c, Mt t a ⟨N, c⟩ * Mt t a ⟨N, c⟩ =
      ∑ c ∈ range (kept t a.1 a.2 N), bond t a.1 a.2 N c ^ 2 := by
    rw [← cut_ite _ (F.2.2.1 t ht _ a.1.2 _ N.2 _ a.2.2).1, sum_range]
    --> ⊢ ∑ c, Mt t a ⟨N, c⟩ * Mt t a ⟨N, c⟩ = ∑ i, if ↑i < kept t ↑a.fst ↑a.snd ↑N then bond t ↑a.fst ↑a.snd ↑N ↑i ^ 2 else 0
    simp only [Mt, ite_zero_mul_ite_zero, and_self, sq]
  rw [e, add_sub_cancel]
  --> ⊢ ∑ c, proj (sectors t) (At t) (Xt t 0) a ⟨N, c⟩ * proj (sectors t) (At t) (Xt t 0) a ⟨N, c⟩ ≤ ∑ k ∈ range (↑N + 1), lineDot t 0 (↑a.fst) (↑a.snd) (↑N - k) (↑N - k) k
  refine (bessel (range (sectors t + 1) ×ˢ univ) (fun c (i : ℕ × Ix t) => At t ⟨N, c⟩ i.1 i.2)
    (fun i => if N.1 = i.1 + i.2.1 then Xt t 0 a i.1 i.2 else 0) (fun c d => ?_) _
    fun c => ?_).trans_eq ?_ <;> rw [sum_product]
  --> c d : Fin (dim t ↑N)
  --> ⊢ ∑ x ∈ range (sectors t + 1), ∑ y, At t ⟨N, c⟩ (x, y).1 (x, y).2 * At t ⟨N, d⟩ (x, y).1 (x, y).2 = if c = d then 1 else 0
  · exact ((iso F ht).orth _ _).trans (by simp)
  --> c : Fin (dim t ↑N)
  --> ⊢ ∑ x ∈ range (sectors t + 1), ∑ y, (if ↑N = (x, y).1 + ↑(x, y).2.fst then Xt t 0 a (x, y).1 (x, y).2 else 0) * At t ⟨N, c⟩ (x, y).1 (x, y).2 = …
  · refine sum_congr rfl fun n _ => sum_congr rfl fun b _ => ?_
    --> n : ℕ;  x✝¹ : n ∈ range (sectors t + 1);  b : Ix t;  x✝ : b ∈ univ
    --> ⊢ (if ↑N = (n, b).1 + ↑(n, b).2.fst then Xt t 0 a (n, b).1 (n, b).2 else 0) * At t ⟨N, c⟩ (n, b).1 (n, b).2 = Xt t 0 a n b * At t ⟨N, c⟩ n b
    simp only [At]; /-> ⊢ ((if ↑N = n + ↑b.fst then Xt t 0 a n b else 0) * if ↑N = n + ↑b.fst then ∑ x ∈ range (dim t ↑N), Zn t (↑N) (↑c) x * Numerics.val (vecA t (↑N) x) ↑b.fst ↑b.snd else 0) = Xt t 0 a n b * if ↑N = n + ↑b.fst then ∑ x ∈ range (dim t ↑N), Zn t (↑N) (↑c) x * Numerics.val (vecA t (↑N) x) ↑b.fst ↑b.snd else 0 -/ split_ifs <;> simp
  --> ⊢ ∑ x ∈ range (sectors t + 1), ∑ y, (if ↑N = (x, y).1 + ↑(x, y).2.fst then Xt t 0 a (x, y).1 (x, y).2 else 0) ^ 2 = …
  · rw [sum_comm, ← cut_ite _ N.2, sum_range, Fintype.sum_sigma]
    --> ⊢ ∑ x, ∑ y, ∑ x_1 ∈ range (sectors t + 1), (if ↑N = (x_1, ⟨x, y⟩).1 + ↑(x_1, ⟨x, y⟩).2.fst then Xt t 0 a (x_1, ⟨x, y⟩).1 (x_1, ⟨x, y⟩).2 else 0) ^ 2 = ∑ i, if ↑i < (↑N).succ then lineDot t 0 (↑a.fst) (↑a.snd) (↑N - ↑i) (↑N - ↑i) ↑i else 0
    refine sum_congr rfl fun k _ => ?_
    --> k : Fin (sectors t);  x✝ : k ∈ univ
    --> ⊢ ∑ y, ∑ x ∈ range (sectors t + 1), (if ↑N = (x, ⟨k, y⟩).1 + ↑(x, ⟨k, y⟩).2.fst then Xt t 0 a (x, ⟨k, y⟩).1 (x, ⟨k, y⟩).2 else 0) ^ 2 = if ↑k < (↑N).succ then lineDot t 0 (↑a.fst) (↑a.snd) (↑N - ↑k) (↑N - ↑k) ↑k else 0
    simp only
    --> ⊢ ∑ x, ∑ x_1 ∈ range (sectors t + 1), (if ↑N = x_1 + ↑k then Xt t 0 a x_1 ⟨k, x⟩ else 0) ^ 2 = …
    split_ifs with l
    --> l : ↑k < (↑N).succ
    --> ⊢ ∑ x, ∑ x_1 ∈ range (sectors t + 1), (if ↑N = x_1 + ↑k then Xt t 0 a x_1 ⟨k, x⟩ else 0) ^ 2 = lineDot t 0 (↑a.fst) (↑a.snd) (↑N - ↑k) (↑N - ↑k) ↑k
    · rw [lineDot_eq F ht _ two_pos a.1.2 k.2 (by omega) a.2.2]
      --> ⊢ … = ∑ b, entry t 0 (↑a.fst) (↑a.snd) (↑N - ↑k) ↑k ↑b * entry t 0 (↑a.fst) (↑a.snd) (↑N - ↑k) ↑k ↑b
      refine sum_congr rfl fun b _ => ?_
      --> b : Fin (dim t ↑k);  x✝ : b ∈ univ
      --> ⊢ ∑ x ∈ range (sectors t + 1), (if ↑N = x + ↑k then Xt t 0 a x ⟨k, b⟩ else 0) ^ 2 = …
      rw [sum_eq_single_of_mem (N - k : ℕ) (mem_range.2 (by omega)) fun n _ e => by
        --> n : ℕ;  x✝ : n ∈ range (sectors t + 1);  e : n ≠ ↑N - ↑k
        --> ⊢ (if ↑N = n + ↑k then Xt t 0 a n ⟨k, b⟩ else 0) ^ 2 = 0
        rw [if_neg (by omega)]; simp, if_pos (by omega), sq, Xt]
    --> l : ¬↑k < (↑N).succ
    --> ⊢ ∑ x, ∑ x_1 ∈ range (sectors t + 1), (if ↑N = x_1 + ↑k then Xt t 0 a x_1 ⟨k, x⟩ else 0) ^ 2 = 0
    · exact sum_eq_zero fun b _ => sum_eq_zero fun n _ => by rw [if_neg (by omega)]; /-> b : Fin (dim t ↑k);  x✝¹ : b ∈ univ;  n : ℕ;  x✝ : n ∈ range (sectors t + 1)  ⊢ 0 ^ 2 = 0 -/ simp

omit F ht in
lemma tip_lines (w) (C D : Tensor (Ix t)) (f : ℕ → ℕ → ℕ → ℕ → ℝ)
    (h : ∀ (a : Ix t) (n : ℕ) (Nb : Fin (sectors t)), n < sectors t + 1 →
      ∑ b, w (a.1 + n + Nb) * C a n ⟨Nb, b⟩ * D a n ⟨Nb, b⟩ = f a.1 a.2 n Nb) :
    tip (sectors t) (numOf t) w C D = ∑ Na ∈ range (sectors t), ∑ a ∈ range (dim t Na),
      ∑ n ∈ range (sectors t + 1), ∑ Nb ∈ range (sectors t), f Na a n Nb := by
  rw [← sum_ix]
  --> ⊢ tip (sectors t) (numOf t) w C D = ∑ i, ∑ n ∈ range (sectors t + 1), ∑ Nb ∈ range (sectors t), f (↑i.fst) (↑i.snd) n Nb
  refine sum_congr rfl fun a _ => sum_congr rfl fun n m => ?_
  --> a : Ix t;  x✝ : a ∈ univ;  n : ℕ;  m : n ∈ range (sectors t + 1)
  --> ⊢ ∑ b, w (numOf t a + n + numOf t b) * C a n b * D a n b = ∑ Nb ∈ range (sectors t), f (↑a.fst) (↑a.snd) n Nb
  rw [Fintype.sum_sigma, sum_range]
  --> ⊢ ∑ x, ∑ y, w (numOf t a + n + numOf t ⟨x, y⟩) * C a n ⟨x, y⟩ * D a n ⟨x, y⟩ = ∑ i, f (↑a.fst) (↑a.snd) n ↑i
  exact sum_congr rfl fun Nb _ => h a n Nb (mem_range.1 m)

lemma trial_exists (gap_pos : ∀ N, 0 < gapUsed N) (Λ) : ∃ φ, Trial pin omega g (guess t) gapUsed
    (entry t 0 0 0 pin 0 0 ^ 2) (Numerics.total t 0) (meanEnergy t - 2 * restNorm t 0)
    (meanEnergy t + 2 * restNorm t 0) √(Numerics.total t 1) (Numerics.residual t) Λ φ := by
  have W := F.2.2.2.1 t ht
  --> W : ∀ Na < sectors t, ∀ Nb < sectors t, ∀ n < sectors t + 2, ∀ a < dim t Na, width t Na a n Nb ≤ dim t Nb ∧ width t Na a (n + 1) Nb ≤ width t Na a n Nb ∧ (∀ y < 2, limbs (vecX t y Na a (n + Nb)) = 0 ∨ excess (vecX t y Na a (n + Nb)) Nb (width t Na a n Nb) = 0) ∧ ∀ b < width t Na a n Nb, a < width t Nb b n Na ∧ entry t 0 Nb b n Na a = entry t 0 Na a n Nb b
  have w0 : (1 : ℕ → ℝ) = wt 0 := by ext N; /-> N : ℕ  ⊢ 1 N = wt 0 N -/ simp [wt]
  have norms (y j) (hy : y < 2) : tip (sectors t) (numOf t) (wt j) (Xt t y) (Xt t y) =
      Numerics.norm t y j := tip_lines _ _ _ _ fun a n Nb hn => by
    --> y j : ℕ;  hy : y < 2;  a : Ix t;  n : ℕ;  Nb : Fin (sectors t);  hn : n < sectors t + 1
    --> ⊢ ∑ b, wt j (↑a.fst + n + ↑Nb) * Xt t y a n ⟨Nb, b⟩ * Xt t y a n ⟨Nb, b⟩ = wt j (↑a.fst + n + ↑Nb) * lineDot t y (↑a.fst) (↑a.snd) n n ↑Nb
    simp only [lineDot_eq F ht n hy a.1.2 Nb.2 (by omega : n < _) a.2.2, Xt, mul_sum, mul_assoc]
  have mm (j) : mip (numOf t) (wt j) (Mt t) (Mt t) = keptNorm t j :=
    mip_kept F ht _ _ _ _ fun a c => by simp only [Mt, ite_zero_mul_ite_zero, and_self]
  have mh (j) : mip (numOf t) (wt j) (Mt t) (flip (Mt t)) = hop t j :=
    mip_kept F ht _ _ _ _ fun a c => by
      --> j : ℕ;  a c : Ix t
      --> ⊢ Mt t a c * flip (Mt t) a c = if ↑c.snd < kept t ↑a.fst ↑a.snd ↑c.fst then bond t ↑a.fst ↑a.snd ↑c.fst ↑c.snd * bond t ↑c.fst ↑c.snd ↑a.fst ↑a.snd else 0
      simp only [Mt, flip, kept_symm F ht a c, ite_zero_mul_ite_zero, and_self]
  have ff (j) : mip (numOf t) (wt j) (proj (sectors t) (At t) (Xt t 0))
      (proj (sectors t) (At t) (Xt t 0)) - keptNorm t j ≤ restNorm t j := by
    rw [sub_le_iff_le_add', ← mm, restNorm, ← sum_ix, mip, mip, ← sum_add_distrib]
    --> ⊢ ∑ a, ∑ c, wt j (numOf t a + numOf t c) * proj (sectors t) (At t) (Xt t 0) a c * proj (sectors t) (At t) (Xt t 0) a c ≤ ∑ x, (∑ c, wt j (numOf t x + numOf t c) * Mt t x c * Mt t x c + ∑ N ∈ range (sectors t), wt j (↑x.fst + N) * restState N (first t ↑x.fst + ↑x.snd))
    refine sum_le_sum fun a _ => ?_
    --> a : Ix t;  x✝ : a ∈ univ
    --> ⊢ … ≤ ∑ c, wt j (numOf t a + numOf t c) * Mt t a c * Mt t a c + ∑ N ∈ range (sectors t), wt j (↑a.fst + N) * restState N (first t ↑a.fst + ↑a.snd)
    obtain ⟨s1, s2, s3, -⟩ := (F.2.1.2 t ht).2 _ a.1.2 _ a.2.2
    --> s1 : stateT (first t ↑a.fst + ↑a.snd) = t;  s2 : stateN (first t ↑a.fst + ↑a.snd) = ↑a.fst
    --> s3 : stateC (first t ↑a.fst + ↑a.snd) = ↑a.snd
    rw [Fintype.sum_sigma, Fintype.sum_sigma, sum_range, ← sum_add_distrib]
    --> ⊢ ∑ x, ∑ y, wt j (numOf t a + numOf t ⟨x, y⟩) * proj (sectors t) (At t) (Xt t 0) a ⟨x, y⟩ * proj (sectors t) (At t) (Xt t 0) a ⟨x, y⟩ ≤ ∑ x, (∑ y, wt j (numOf t a + numOf t ⟨x, y⟩) * Mt t a ⟨x, y⟩ * Mt t a ⟨x, y⟩ + wt j (↑a.fst + ↑x) * restState (↑x) (first t ↑a.fst + ↑a.snd))
    refine sum_le_sum fun N _ => ?_
    --> N : Fin (sectors t);  x✝ : N ∈ univ
    --> ⊢ ∑ y, wt j (numOf t a + numOf t ⟨N, y⟩) * proj (sectors t) (At t) (Xt t 0) a ⟨N, y⟩ * proj (sectors t) (At t) (Xt t 0) a ⟨N, y⟩ ≤ ∑ y, wt j (numOf t a + numOf t ⟨N, y⟩) * Mt t a ⟨N, y⟩ * Mt t a ⟨N, y⟩ + wt j (↑a.fst + ↑N) * restState (↑N) (first t ↑a.fst + ↑a.snd)
    simp only [numOf, mul_assoc, ← mul_sum, ← mul_add, restState, s1, s2, s3]
    --> ⊢ wt j (↑a.fst + ↑N) * ∑ i, proj (sectors t) (At t) (Xt t 0) a ⟨N, i⟩ * proj (sectors t) (At t) (Xt t 0) a ⟨N, i⟩ ≤ wt j (↑a.fst + ↑N) * (∑ i, Mt t a ⟨N, i⟩ * Mt t a ⟨N, i⟩ + restBound t ↑a.fst ↑a.snd ↑N)
    have := gap_pos (a.1 + N)
    --> this : 0 < gapUsed (↑a.fst + ↑N)
    exact mul_le_mul_of_nonneg_left (rest_bound F ht a N) (by rw [wt]; /-> ⊢ 0 ≤ if j = 0 then 1 else if ↑a.fst + ↑N + pin = 0 then 0 else 1 / gapUsed (↑a.fst + ↑N) -/ split_ifs <;> positivity)
  have my : mip (numOf t) (wt 1) (proj (sectors t) (At t) (yScale • Xt t 1)) (flip (Mt t)) =
      yScale * Numerics.image t := by
    trans yScale * mip (numOf t) (wt 1) (proj (sectors t) (At t) (Xt t 1)) (flip (Mt t))
    --> ⊢ … = yScale * mip (numOf t) (wt 1) (proj (sectors t) (At t) (Xt t 1)) (flip (Mt t))
    · simp only [mip, proj, Pi.smul_apply, smul_eq_mul, mul_assoc, ← mul_sum,
        mul_left_comm (wt _ _) yScale]
    --> ⊢ yScale * mip (numOf t) (wt 1) (proj (sectors t) (At t) (Xt t 1)) (flip (Mt t)) = yScale * Numerics.image t
    rw [mip_kept F ht _ _ _ (fun Na a N c => (∑ j ∈ range (c + 1),
      mixing (Numerics.grade t 1 Na a N) (first t N + c) j * overlap t 1 Na a N (c - j)) * bond t N c Na a) fun a c => by
        --> a c : Ix t
        --> ⊢ proj (sectors t) (At t) (Xt t 1) a c * flip (Mt t) a c = if ↑c.snd < kept t ↑a.fst ↑a.snd ↑c.fst then (∑ j ∈ range (↑c.snd + 1), mixing (Numerics.grade t 1 ↑a.fst ↑a.snd ↑c.fst) (first t ↑c.fst + ↑c.snd) j * overlap t 1 (↑a.fst) (↑a.snd) (↑c.fst) (↑c.snd - j)) * bond t ↑c.fst ↑c.snd ↑a.fst ↑a.snd else 0
        simp only [proj_X F ht, Mt, flip, kept_symm F ht a c, mul_ite, mul_zero], Numerics.image]
    --> ⊢ yScale * ∑ Na ∈ range (sectors t), ∑ N ∈ range (sectors t), wt 1 (Na + N) * ∑ a ∈ range (dim t Na), ∑ c ∈ range (kept t Na a N), (∑ j ∈ range (c + 1), mixing (Numerics.grade t 1 Na a N) (first t N + c) j * overlap t 1 Na a N (c - j)) * bond t N c Na a = yScale * ∑ Na ∈ range (sectors t), ∑ a ∈ range (dim t Na), imageState (first t Na + a)
    congr 1
    --> ⊢ ∑ Na ∈ range (sectors t), ∑ N ∈ range (sectors t), wt 1 (Na + N) * ∑ a ∈ range (dim t Na), ∑ c ∈ range (kept t Na a N), (∑ j ∈ range (c + 1), mixing (Numerics.grade t 1 Na a N) (first t N + c) j * overlap t 1 Na a N (c - j)) * bond t N c Na a = ∑ Na ∈ range (sectors t), ∑ a ∈ range (dim t Na), imageState (first t Na + a)
    refine sum_congr rfl fun Na m => ?_
    --> Na : ℕ;  m : Na ∈ range (sectors t)
    --> ⊢ ∑ N ∈ range (sectors t), wt 1 (Na + N) * ∑ a ∈ range (dim t Na), ∑ c ∈ range (kept t Na a N), (∑ j ∈ range (c + 1), mixing (Numerics.grade t 1 Na a N) (first t N + c) j * overlap t 1 Na a N (c - j)) * bond t N c Na a = ∑ a ∈ range (dim t Na), imageState (first t Na + a)
    simp only [mul_sum (range (dim t Na))]
    --> ⊢ ∑ x ∈ range (sectors t), ∑ i ∈ range (dim t Na), wt 1 (Na + x) * ∑ c ∈ range (kept t Na i x), (∑ j ∈ range (c + 1), mixing (Numerics.grade t 1 Na i x) (first t x + c) j * overlap t 1 Na i x (c - j)) * bond t x c Na i = …
    refine sum_comm.trans (sum_congr rfl fun a m' => ?_)
    --> a : ℕ;  m' : a ∈ range (dim t Na)
    --> ⊢ ∑ x ∈ range (sectors t), wt 1 (Na + x) * ∑ c ∈ range (kept t Na a x), (∑ j ∈ range (c + 1), mixing (Numerics.grade t 1 Na a x) (first t x + c) j * overlap t 1 Na a x (c - j)) * bond t x c Na a = imageState (first t Na + a)
    obtain ⟨s1, s2, s3, -⟩ := (F.2.1.2 t ht).2 _ (mem_range.1 m) _ (mem_range.1 m')
    --> s1 : stateT (first t Na + a) = t;  s2 : stateN (first t Na + a) = Na
    --> s3 : stateC (first t Na + a) = a
    simp only [imageState, s1, s2, s3, imageRow]
  have yy : tip (sectors t) (numOf t) (wt 1) (yScale • Xt t 1) (yScale • Xt t 1) =
      yScale ^ 2 * Numerics.norm t 1 1 := by
    rw [← norms 1 1 (by omega)]
    --> ⊢ … = yScale ^ 2 * tip (sectors t) (numOf t) (wt 1) (Xt t 1) (Xt t 1)
    simp only [tip, mul_sum, Pi.smul_apply, smul_eq_mul]
    --> ⊢ ∑ x, ∑ x_1 ∈ range (sectors t + 1), ∑ x_2, wt 1 (numOf t x + x_1 + numOf t x_2) * (yScale * Xt t 1 x x_1 x_2) * (yScale * Xt t 1 x x_1 x_2) = ∑ x, ∑ x_1 ∈ range (sectors t + 1), ∑ i, yScale ^ 2 * (wt 1 (numOf t x + x_1 + numOf t i) * Xt t 1 x x_1 i * Xt t 1 x x_1 i)
    exact sum_congr rfl fun _ _ => sum_congr rfl fun _ _ => sum_congr rfl fun _ _ => by ring
  let H := stay (numOf t) (fun N => omega * N - guess t) g (Xt t 0)
  have en : tip (sectors t) (numOf t) (wt 0) (Xt t 0) H = stayEnergy t :=
    tip_lines _ _ _ _ fun a n Nb hn => by
      --> a : Ix t;  n : ℕ;  Nb : Fin (sectors t);  hn : n < sectors t + 1
      --> ⊢ ∑ b, wt 0 (↑a.fst + n + ↑Nb) * Xt t 0 a n ⟨Nb, b⟩ * H a n ⟨Nb, b⟩ = diagonal t (↑a.fst + n + ↑Nb) * lineDot t 0 (↑a.fst) (↑a.snd) n n ↑Nb - emission (n + 1) * lineDot t 0 (↑a.fst) (↑a.snd) n (n + 1) ↑Nb - emission n * lineDot t 0 (↑a.fst) (↑a.snd) n (n - 1) ↑Nb
      have l (m hm) := lineDot_eq F ht (m := m) n two_pos a.1.2 Nb.2 hm a.2.2
      --> l : ∀ m < sectors t + 2, lineDot t 0 (↑a.fst) (↑a.snd) n m ↑Nb = ∑ b, entry t 0 (↑a.fst) (↑a.snd) n ↑Nb ↑b * entry t 0 (↑a.fst) (↑a.snd) m ↑Nb ↑b
      rw [l _ (by omega), l _ (by omega), l _ (by omega), ← w0]
      --> ⊢ ∑ b, 1 (↑a.fst + n + ↑Nb) * Xt t 0 a n ⟨Nb, b⟩ * H a n ⟨Nb, b⟩ = diagonal t (↑a.fst + n + ↑Nb) * ∑ b, entry t 0 (↑a.fst) (↑a.snd) n ↑Nb ↑b * entry t 0 (↑a.fst) (↑a.snd) n ↑Nb ↑b - emission (n + 1) * ∑ b, entry t 0 (↑a.fst) (↑a.snd) n ↑Nb ↑b * entry t 0 (↑a.fst) (↑a.snd) (n + 1) ↑Nb ↑b - emission n * ∑ b, entry t 0 (↑a.fst) (↑a.snd) n ↑Nb ↑b * entry t 0 (↑a.fst) (↑a.snd) (n - 1) ↑Nb ↑b
      simp only [mul_sum, ← sum_sub_distrib]
      --> ⊢ … = ∑ x, (diagonal t (↑a.fst + n + ↑Nb) * (entry t 0 (↑a.fst) (↑a.snd) n ↑Nb ↑x * entry t 0 (↑a.fst) (↑a.snd) n ↑Nb ↑x) - emission (n + 1) * (entry t 0 (↑a.fst) (↑a.snd) n ↑Nb ↑x * entry t 0 (↑a.fst) (↑a.snd) (n + 1) ↑Nb ↑x) - emission n * (entry t 0 (↑a.fst) (↑a.snd) n ↑Nb ↑x * entry t 0 (↑a.fst) (↑a.snd) (n - 1) ↑Nb ↑x))
      refine sum_congr rfl fun b _ => ?_
      --> b : Fin (dim t ↑Nb);  x✝ : b ∈ univ
      --> ⊢ … = diagonal t (↑a.fst + n + ↑Nb) * (entry t 0 (↑a.fst) (↑a.snd) n ↑Nb ↑b * entry t 0 (↑a.fst) (↑a.snd) n ↑Nb ↑b) - emission (n + 1) * (entry t 0 (↑a.fst) (↑a.snd) n ↑Nb ↑b * entry t 0 (↑a.fst) (↑a.snd) (n + 1) ↑Nb ↑b) - emission n * (entry t 0 (↑a.fst) (↑a.snd) n ↑Nb ↑b * entry t 0 (↑a.fst) (↑a.snd) (n - 1) ↑Nb ↑b)
      simp only [H, stay, Xt, numOf, Numerics.diagonal, emission, Pi.one_apply]; push_cast; /-> ⊢ 1 * … * ((omega * (↑↑a.fst + ↑n + ↑↑Nb) - guess t) * … - g * (√(↑n + 1) * … + √↑n * …)) = (omega * (↑↑a.fst + ↑n + ↑↑Nb) - guess t) * (entry t 0 (↑a.fst) (↑a.snd) n ↑Nb ↑b * entry t 0 (↑a.fst) (↑a.snd) n ↑Nb ↑b) - g * √(↑n + 1) * (entry t 0 (↑a.fst) (↑a.snd) n ↑Nb ↑b * entry t 0 (↑a.fst) (↑a.snd) (n + 1) ↑Nb ↑b) - g * √↑n * (entry t 0 (↑a.fst) (↑a.snd) n ↑Nb ↑b * entry t 0 (↑a.fst) (↑a.snd) (n - 1) ↑Nb ↑b) -/ ring
  have other (y) (hy : y < 2) (a : Ix t) (n) (hn : n < sectors t + 2) (b : Ix t)
      (h : width t a.1 a.2 n b.1 ≤ b.2) : entry t y b.1 b.2 n a.1 a.2 = 0 :=
    entry_zero F ht hy b.1.2 a.1.2 hn b.2.2 (not_lt.1 fun c =>
      absurd ((W _ b.1.2 _ a.1.2 _ hn _ b.2.2).2.2.2 _ c).1 (by omega))
  have df : tip (sectors t) (numOf t) (wt 1) (H - yScale • Xt t 1 - mirror (yScale • Xt t 1))
      (H - yScale • Xt t 1 - mirror (yScale • Xt t 1)) = defect t :=
    tip_lines _ _ _ _ fun a n Nb hn => by
      --> a : Ix t;  n : ℕ;  Nb : Fin (sectors t);  hn : n < sectors t + 1  ⊢ (long)
      have a1 := W _ a.1.2 _ Nb.2 (n - 1) (by omega) _ a.2.2
      have a2 := (W _ a.1.2 _ Nb.2 n (by omega) _ a.2.2).2.1
      --> a2 : width t (↑a.fst) (↑a.snd) (n + 1) ↑Nb ≤ width t (↑a.fst) (↑a.snd) n ↑Nb  ⊢ (long)
      have a3 : width t a.1 a.2 n Nb ≤ width t a.1 a.2 (n - 1) Nb := by
        cases n
        --> hn : 0 < sectors t + 1;  a2 : width t (↑a.fst) (↑a.snd) (0 + 1) ↑Nb ≤ width t (↑a.fst) (↑a.snd) 0 ↑Nb
        --> ⊢ width t (↑a.fst) (↑a.snd) 0 ↑Nb ≤ width t (↑a.fst) (↑a.snd) (0 - 1) ↑Nb
        · exact le_rfl
        --> hn : n✝ + 1 < sectors t + 1
        --> a2 : width t (↑a.fst) (↑a.snd) (n✝ + 1 + 1) ↑Nb ≤ width t (↑a.fst) (↑a.snd) (n✝ + 1) ↑Nb
        --> ⊢ width t (↑a.fst) (↑a.snd) (n✝ + 1) ↑Nb ≤ width t (↑a.fst) (↑a.snd) (n✝ + 1 - 1) ↑Nb
        · exact a1.2.1
      rw [← cut a1.1 fun b l m => by
        --> b : ℕ;  l : width t (↑a.fst) (↑a.snd) (n - 1) ↑Nb ≤ b;  m : b < dim t ↑Nb
        --> ⊢ (diagonal t (↑a.fst + n + ↑Nb) * entry t 0 (↑a.fst) (↑a.snd) n (↑Nb) b - emission (n + 1) * entry t 0 (↑a.fst) (↑a.snd) (n + 1) (↑Nb) b - emission n * entry t 0 (↑a.fst) (↑a.snd) (n - 1) (↑Nb) b - yScale * (entry t 1 (↑a.fst) (↑a.snd) n (↑Nb) b + entry t 1 (↑Nb) b n ↑a.fst ↑a.snd)) ^ 2 = 0
        have z (y n hy hn) := entry_zero F ht (y := y) (n := n) (b := b) hy a.1.2 Nb.2 hn a.2.2
        --> z : ∀ (y n : ℕ), y < 2 → n < sectors t + 2 → width t (↑a.fst) (↑a.snd) n ↑Nb ≤ b → entry t y (↑a.fst) (↑a.snd) n (↑Nb) b = 0
        have o := other 1 (by omega) a n (by omega) ⟨Nb, b, m⟩ (a3.trans l)
        --> o : entry t 1 (↑⟨Nb, ⟨b, m⟩⟩.fst) (↑⟨Nb, ⟨b, m⟩⟩.snd) n ↑a.fst ↑a.snd = 0
        simp only at o
        --> o : entry t 1 (↑Nb) b n ↑a.fst ↑a.snd = 0
        rw [o, z 0 n, z 0 (n + 1), z 0 (n - 1), z 1 n]
        --> ⊢ (diagonal t (↑a.fst + n + ↑Nb) * 0 - emission (n + 1) * 0 - emission n * 0 - yScale * (0 + 0)) ^ 2 = 0
        · simp
        --> ⊢ 1 < 2
        all_goals omega, sum_range, mul_sum]
      refine sum_congr rfl fun b _ => ?_
      --> b : Fin (dim t ↑Nb);  x✝ : b ∈ univ  ⊢ (long)
      simp only [H, stay, Xt, numOf, Numerics.diagonal, emission, mirror, Pi.sub_apply,
        Pi.smul_apply, smul_eq_mul]
      push_cast; ring
  have high (a n b) (h : sectors t ≤ n) : Xt t 0 a n b = 0 := by
    rw [Xt, entry, vecX, if_neg (by omega), Numerics.val, F.2.1.1, sum_range_zero]
  have sym : mirror (Xt t 0) = Xt t 0 := by
    ext a n b
    --> a : Ix t;  n : ℕ;  b : Ix t  ⊢ mirror (Xt t 0) a n b = Xt t 0 a n b
    rcases le_total (sectors t) n with l | l
    --> l : sectors t ≤ n
    · rw [mirror, high _ _ _ l, high _ _ _ l]
    --> l : n ≤ sectors t
    rcases lt_or_ge b.2.1 (width t a.1 a.2 n b.1) with c | c
    --> c : ↑b.snd < width t (↑a.fst) (↑a.snd) n ↑b.fst
    · exact ((W _ a.1.2 _ b.1.2 n (by omega) _ a.2.2).2.2.2 _ c).2
    --> c : width t (↑a.fst) (↑a.snd) n ↑b.fst ≤ ↑b.snd
    · exact (other 0 two_pos a n (by omega) b c).trans
        (entry_zero F ht two_pos a.1.2 b.1.2 (by omega) a.2.2 c).symm
  have tot (k) (h : k < 2) : Numerics.total t k = Numerics.norm t 0 k := by
    rw [Numerics.total, if_pos h]
  have t3 : Numerics.total t 2 = Numerics.norm t 1 1 := by rw [Numerics.total]; /-> ⊢ (if 2 < 2 then Numerics.norm t 0 2 else if 2 = 2 then Numerics.norm t 1 1 else if 2 = 3 then stayEnergy t else if 2 = 4 then defect t else total t (2 - 1)) = Numerics.norm t 1 1 -/ simp
  have t4 : Numerics.total t 3 = stayEnergy t := by rw [Numerics.total]; /-> ⊢ (if 3 < 2 then Numerics.norm t 0 3 else if 3 = 2 then Numerics.norm t 1 1 else if 3 = 3 then stayEnergy t else if 3 = 4 then defect t else total t (3 - 1)) = stayEnergy t -/ simp
  have t5 : Numerics.total t 4 = defect t := by rw [Numerics.total]; /-> ⊢ (if 4 < 2 then Numerics.norm t 0 4 else if 4 = 2 then Numerics.norm t 1 1 else if 4 = 3 then stayEnergy t else if 4 = 4 then defect t else total t (4 - 1)) = defect t -/ simp
  obtain ⟨p1, p2, p3⟩ := F.2.2.2.2.1 t ht
  --> p1 : pin < sectors t;  p2 : 0 < dim t 0;  p3 : entry t 0 0 0 pin 0 0 ≠ 0
  have := (iso F ht).trial omega g (guess t) (Δ := gapUsed) (w := wt 1) (k := pin)
    (fun N h => by simp only [wt, if_neg h]; simp [(gap_pos _).ne']) (fun N => (gap_pos N).le)
    (fun N => by have := gap_pos N; simp only [wt, Pi.zero_apply]; /-> N : ℕ;  this : 0 < gapUsed N  ⊢ 0 ≤ if 1 = 0 then 1 else if N + pin = 0 then 0 else 1 / gapUsed N -/ split_ifs <;> positivity)
    (Xt t 0) (yScale • Xt t 1) (Mt t) sym high
    (fun w => sum_congr rfl fun a _ => sum_congr rfl fun c _ => by
      --> w : ℕ → ℝ;  a : Ix t;  x✝¹ : a ∈ univ;  c : Ix t;  x✝ : c ∈ univ
      --> ⊢ w (numOf t a + numOf t c) * proj (sectors t) (At t) (Xt t 0) a c * Mt t a c = w (numOf t a + numOf t c) * Mt t a c * Mt t a c
      by_cases h : c.2 < kept t a.1 a.2 c.1
      --> h : ↑c.snd < kept t ↑a.fst ↑a.snd ↑c.fst
      · rw [proj_C F ht a c h]
      --> h : ¬↑c.snd < kept t ↑a.fst ↑a.snd ↑c.fst
      · simp only [Mt, if_neg h, mul_zero])
    (fun w => sum_congr rfl fun a _ => sum_congr rfl fun c _ => by
      --> w : ℕ → ℝ;  a : Ix t;  x✝¹ : a ∈ univ;  c : Ix t;  x✝ : c ∈ univ
      --> ⊢ w (numOf t a + numOf t c) * proj (sectors t) (At t) (Xt t 0) a c * flip (Mt t) a c = w (numOf t a + numOf t c) * Mt t a c * flip (Mt t) a c
      by_cases h : c.2 < kept t a.1 a.2 c.1
      --> h : ↑c.snd < kept t ↑a.fst ↑a.snd ↑c.fst
      · rw [proj_C F ht a c h]
      --> h : ¬↑c.snd < kept t ↑a.fst ↑a.snd ↑c.fst
      · simp only [Mt, flip, kept_symm F ht a c, if_neg h, mul_zero])
    ⟨⟨0, by omega⟩, 0, p2⟩ rfl p1.le p3 Λ
  simp only [H] at en df
  --> en : tip (sectors t) (numOf t) (wt 0) (Xt t 0) (stay (numOf t) (fun N => omega * ↑N - guess t) g (Xt t 0)) = stayEnergy t
  --> df : tip (sectors t) (numOf t) (wt 1) (stay (numOf t) (fun N => omega * ↑N - guess t) g (Xt t 0) - yScale • Xt t 1 - mirror (yScale • Xt t 1)) (stay (numOf t) (fun N => omega * ↑N - guess t) g (Xt t 0) - yScale • Xt t 1 - mirror (yScale • Xt t 1)) = defect t
  simp only [w0, norms _ _ two_pos, mm, mh, my, yy, en, df] at this
  simp only [meanEnergy, leak, Numerics.residual, mismatch, t3, t4, t5, tot 0 (by omega),
    tot 1 (by omega)]
  --> ⊢ ∃ φ, Trial pin omega g (guess t) gapUsed (entry t 0 0 0 pin 0 0 ^ 2) (Numerics.norm t 0 0) (stayEnergy t - 2 * hop t 0 - 2 * restNorm t 0) (stayEnergy t - 2 * hop t 0 + 2 * restNorm t 0) (√(Numerics.norm t 0 1)) (√((√(defect t) + 2 * √(yScale ^ 2 * Numerics.norm t 1 1 - 2 * (yScale * Numerics.image t) + keptNorm t 1) + 2 * √(restNorm t 1)) ^ 2 + 2 * (Numerics.norm t 0 1 - keptNorm t 1))) Λ φ
  refine this.imp fun φ h => h.weaken (by linarith [ff 0]) (by linarith [ff 0]) ?_
  --> φ : ℕ → V
  --> ⊢ √((… + 2 * √(mip (numOf t) (wt 1) (proj (sectors t) (At t) (Xt t 0)) (proj (sectors t) (At t) (Xt t 0)) - keptNorm t 1)) ^ 2 + 2 * (Numerics.norm t 0 1 - mip (numOf t) (wt 1) (proj (sectors t) (At t) (Xt t 0)) (proj (sectors t) (At t) (Xt t 0)))) ≤ √((√(defect t) + 2 * √(yScale ^ 2 * Numerics.norm t 1 1 - 2 * (yScale * Numerics.image t) + keptNorm t 1) + 2 * √(restNorm t 1)) ^ 2 + …)
  have low : keptNorm t 1 ≤ mip (numOf t) (wt 1) (proj (sectors t) (At t) (Xt t 0))
      (proj (sectors t) (At t) (Xt t 0)) := by
    rw [← mm]
    --> ⊢ mip (numOf t) (wt 1) (Mt t) (Mt t) ≤ …
    refine sum_le_sum fun a _ => sum_le_sum fun c _ => ?_
    --> a : Ix t;  x✝¹ : a ∈ univ;  c : Ix t;  x✝ : c ∈ univ
    --> ⊢ wt 1 (numOf t a + numOf t c) * Mt t a c * Mt t a c ≤ wt 1 (numOf t a + numOf t c) * proj (sectors t) (At t) (Xt t 0) a c * proj (sectors t) (At t) (Xt t 0) a c
    by_cases h : c.2 < kept t a.1 a.2 c.1
    --> h : ↑c.snd < kept t ↑a.fst ↑a.snd ↑c.fst
    · rw [proj_C F ht a c h]
    --> h : ¬↑c.snd < kept t ↑a.fst ↑a.snd ↑c.fst
    · simp only [Mt, if_neg h, mul_zero, mul_assoc]
      --> ⊢ 0 ≤ wt 1 (numOf t a + numOf t c) * (… * …)
      have := gap_pos (numOf t a + numOf t c)
      --> this : 0 < gapUsed (numOf t a + numOf t c)
      exact mul_nonneg (by rw [wt]; split_ifs <;> positivity) (mul_self_nonneg _)
  gcongr √((_ + 2 * √?_) ^ 2 + 2 * (_ - ?_))
  --> ⊢ … - keptNorm t 1 ≤ restNorm t 1
  exact ff 1

end

end Holstein
end

/-! ## The two bounds -/

namespace Holstein
open Numerics

lemma bounds (F : Facts) : Claim lowerBound ∧ ¬Claim upperBound := by
  obtain ⟨ht, s0, pos, low, high⟩ := F.2.2.2.2.2.1
  --> ht : 0 < trials;  s0 : 0 < slack;  pos : ∀ N < top + 1, lowerBound + slack < energyFloor N
  --> low : 0 < margin 0 lowerBound
  --> high : meanEnergy 0 + 2 * restNorm 0 0 + (guess 0 - upperBound) * total 0 0 < 0
  have gp (N) : 0 < gapUsed N := sub_pos.2 (pos _ (by omega))
  have tr (E Λ) := (trial_exists F ht gp Λ).imp fun _ t => t.move E
  --> tr : ∀ (E : ℝ) (Λ : ℕ), ∃ a, Trial pin omega g E gapUsed (entry 0 0 0 0 pin 0 0 ^ 2) (total 0 0) (meanEnergy 0 - 2 * restNorm 0 0 + (guess 0 - E) * total 0 0) (meanEnergy 0 + 2 * restNorm 0 0 + (guess 0 - E) * total 0 0) (√(total 0 1)) (Numerics.residual 0 + |guess 0 - E| * √(total 0 1)) Λ a
  rw [claim_bound, claim_bound]
  --> ⊢ Bound omega g lowerBound ∧ ¬Bound omega g upperBound
  refine ⟨?_, fun h => not_le.2 high (upper (tr upperBound) h)⟩
  --> ⊢ Bound omega g lowerBound
  obtain ⟨ε, p, b⟩ := temple (by norm_num [g]) (fun N => (gp N).le) (tr lowerBound) s0
    (fun ψ v => (local_bound F ψ fun _ => v).trans_eq (by congr 1; ext N; rw [gapUsed]; /-> ψ : St →₀ ℝ;  v : ∀ (x : ℤ), ψ (x, fun₀ | x => pin) = 0;  N : ℕ  ⊢ omega * ↑N - floorAt N = omega * ↑N - lowerBound - (floorAt N - (lowerBound + slack) + slack) -/ ring))
    (sub_pos.1 low)
  --> ε : ℝ;  p : ε > 0;  b : Bound omega g (lowerBound + ε)
  exact b.mono (by linarith)

end Holstein

theorem main : Facts → Claim (-2.6762558888215069134287459193088769933738121400008825777117929) ∧ ¬Claim (-2.6762558888215069134287459193088769933738121400008825777105804) :=
  Holstein.bounds
```
